# The free energy of He₂BH⁺: bounds proved in Lean

## Problem

I want rigorous lower and upper bounds on the Helmholtz free energy of the cluster He₂BH⁺ in a cavity, −T log Tr exp(−H/T), in hartree. The temperature T is 0.32 hartree, and the trace runs over all states of exactly 9 electrons, with all their spin states. A hard wall, on which the wave function vanishes, keeps the electrons inside a box about the origin, where |x|, |y| and |z| are below 4.4, 6.9 and 5.9 bohr. Otherwise the Hamiltonian is the nonrelativistic Coulomb one, with fixed point nuclei, and the energy includes their repulsion. The Lean file below gives their positions in bohr.

## Result

The exact value is between -78.14 and -20.507. The bounds differ by 74% of the size of the lower one.

## The claim in Lean 4

```lean
import Mathlib

open MeasureTheory

abbrev Space := EuclideanSpace ℝ (Fin 3)

/-- `N` quantum particles: their masses, their potential energy, and a condition on their wave function. -/
structure Particles (N : ℕ) where
  mass : Fin N → ℝ
  potential : (Fin N → Space) → ℝ
  Allowed : ((Fin N → Space) → ℝ) → Prop

def Particles.IsState {N : ℕ} (S : Particles N) (ψ : (Fin N → Space) → ℝ) : Prop :=
  ContDiff ℝ (⊤ : ℕ∞) ψ ∧ HasCompactSupport ψ ∧ S.Allowed ψ ∧ ∫ x, ψ x ^ 2 = 1

noncomputable def kinetic {N : ℕ} (mass : Fin N → ℝ) (ψ : (Fin N → Space) → ℝ)
    (x : Fin N → Space) : ℝ :=
  ∑ i, ∑ k, fderiv ℝ ψ x (Pi.single i (EuclideanSpace.single k 1)) ^ 2 / (2 * mass i)

noncomputable def Particles.energy {N : ℕ} (S : Particles N) (ψ : (Fin N → Space) → ℝ) : ℝ :=
  ∫ x, (kinetic S.mass ψ x + S.potential x * ψ x ^ 2)

noncomputable def Particles.groundEnergy {N : ℕ} (S : Particles N) : ℝ :=
  sInf (S.energy '' {ψ | S.IsState ψ})

/-- The Pauli principle for electrons, of which the first `up` have spin up and the rest spin down. -/
def Pauli {N : ℕ} (up : ℕ) (ψ : (Fin N → Space) → ℝ) : Prop :=
  ∀ i j : Fin N, i ≠ j → (i.val < up ↔ j.val < up) → ∀ x, ψ (x ∘ Equiv.swap i j) = -ψ x

/-- The Coulomb energy of electrons at `x`, among nuclei given as (charge, position). -/
noncomputable def coulomb {N : ℕ} (nuclei : List (ℝ × Space)) (x : Fin N → Space) : ℝ :=
  ∑ i, ((∑ j ∈ Finset.Iio i, 1 / ‖x i - x j‖) - (nuclei.map fun n => n.1 / ‖x i - n.2‖).sum)

/-- The Coulomb repulsion of the nuclei, with each pair counted once. -/
noncomputable def nuclearRepulsion : List (ℝ × Space) → ℝ
  | [] => 0
  | n :: rest => (rest.map fun m => n.1 * m.1 / ‖n.2 - m.2‖).sum + nuclearRepulsion rest

/-- `N` electrons, `up` of them with spin up, among fixed nuclei. -/
noncomputable def molecule (N up : ℕ) (nuclei : List (ℝ × Space)) : Particles N where
  mass _ := 1
  potential x := coulomb nuclei x + nuclearRepulsion nuclei
  Allowed := Pauli up

/-- The same particles, with a further condition on their wave function. -/
def Particles.restrict {N : ℕ} (S : Particles N) (P : ((Fin N → Space) → ℝ) → Prop) : Particles N :=
  { S with Allowed := fun ψ => S.Allowed ψ ∧ P ψ }

/-- The same particles, with `V` added to their potential energy. -/
def Particles.perturb {N : ℕ} (S : Particles N) (V : (Fin N → Space) → ℝ) : Particles N :=
  { S with potential := fun x => S.potential x + V x }

/-- The energy levels, by the min-max principle. They are counted from 0, with multiplicity. -/
noncomputable def Particles.level {N : ℕ} (S : Particles N) (k : ℕ) : ℝ :=
  sInf {E | ∃ ψ : Fin (k + 1) → (Fin N → Space) → ℝ, ∀ c : Fin (k + 1) → ℝ, ∑ a, c a ^ 2 = 1 →
    S.IsState (∑ a, c a • ψ a) ∧ S.energy (∑ a, c a • ψ a) ≤ E}

noncomputable def mean {N : ℕ} (f ψ : (Fin N → Space) → ℝ) : ℝ :=
  ∫ x, f x * ψ x ^ 2

/-- The value of `A` in the ground state, or its least value if there are several: the lower limit of
`A ψ` as the energy of `ψ` tends to the lowest. -/
noncomputable def Particles.groundValue {N : ℕ} (S : Particles N) (A : ((Fin N → Space) → ℝ) → ℝ) : ℝ :=
  sSup {a | ∃ ε > 0, ∀ ψ, S.IsState ψ → S.energy ψ ≤ S.groundEnergy + ε → a ≤ A ψ}

/-- The same particles, kept inside `region` by a hard wall. -/
def Particles.confine {N : ℕ} (S : Particles N) (region : Set Space) : Particles N :=
  S.restrict fun ψ => ∀ x, ψ x ≠ 0 → ∀ i, x i ∈ region

/-- The trace of exp(-H / T), as a supremum over finite orthonormal families of states. -/
noncomputable def Particles.partitionFunction {N : ℕ} (S : Particles N) (T : ℝ) : ℝ :=
  sSup {Z | ∃ (n : ℕ) (ψ : Fin n → (Fin N → Space) → ℝ), (∀ a, S.IsState (ψ a)) ∧
    (∀ a b, a ≠ b → ∫ x, ψ a x * ψ b x = 0) ∧ Z = ∑ a, Real.exp (-S.energy (ψ a) / T)}

noncomputable def nuclei : List (ℝ × Space) :=
  [(5, !₂[0.412, -1.495, 0]), (1, !₂[-1.817, -2.013, 0]), (2, !₂[-0.061, 2.372, 2.634]),
   (2, !₂[-0.061, 2.372, -2.634])]

def region : Set Space :=
  {r | |r 0| < 4.4 ∧ |r 1| < 6.9 ∧ |r 2| < 5.9}

noncomputable def quantity : ℝ :=
  -0.32 * Real.log (∑ up ∈ Finset.range 10,
    ((molecule 9 up nuclei).confine region).partitionFunction 0.32)

def Claim (bound : ℝ) : Prop :=
  bound ≤ quantity
```

## Numerical facts

These assertions were checked in ball arithmetic. The proof assumes them, as the proposition `Facts` about exact real numbers, with their definitions in the namespace `Numerics`. A body of `...` stands for an array in the certificate.

```python
def zz(i:Nat)->Real:
    return (real(5) if i==0 else real(1) if i==1 else real(2) if i==2 else real(2))
def xx(i:Nat,k:Nat)->Real:
    return ((real(0.412) if k==0 else real(-1.495) if k==1 else real(0)) if i==0 else (real(-1.817) if k==0 else real(-2.013) if k==1 else real(0)) if i==1 else (real(-0.061) if k==0 else real(2.372) if k==1 else real(2.634)) if i==2 else (real(-0.061) if k==0 else real(2.372) if k==1 else real(-2.634)))
def ll(i:Nat)->Real:
    return (real(4.4) if i==0 else real(6.9) if i==1 else real(5.9))
def rr(i:Nat)->Real:
    return (real(0.8647) if i==0 else real(2.6332) if i==1 else real(2.6338) if i==2 else real(3.116) if i==3 else real(3.0105) if i==4 else real(0.8751) if i==5 else real(2.667) if i==6 else real(2.5824) if i==7 else real(2.9283))
def cc(i:Nat,k:Nat)->Real:
    return ((real(0.412) if k==0 else real(-1.495) if k==1 else real(0)) if i==0 else (real(-0.061) if k==0 else real(2.372) if k==1 else real(2.634)) if i==1 else (real(-0.061) if k==0 else real(2.372) if k==1 else real(-2.634)) if i==2 else (real(-1.283) if k==0 else real(-3.783) if k==1 else real(2.783)) if i==3 else (real(1.3885) if k==0 else real(-3.8885) if k==1 else real(-2.8885)) if i==4 else (real(0.412) if k==0 else real(-1.495) if k==1 else real(0)) if i==5 else (real(-0.061) if k==0 else real(2.372) if k==1 else real(2.634)) if i==6 else (real(-0.061) if k==0 else real(2.372) if k==1 else real(-2.634)) if i==7 else (real(-1.4707) if k==0 else real(-2.9457) if k==1 else real(-2.9707)))
def aa(i:Nat)->Real:
    return (real(0.2398) if i==0 else real(0.6877) if i==1 else real(0.2741) if i==2 else real(0.2741))
def tt(i:Nat)->Real:
    return (real(0.8831) if i==0 else real(0.4699) if i==1 else real(0.9033) if i==2 else real(0.9033))
qq=real(5.4543)
kk=real(0.0879)
mm=real(2.5779)
nr=sum(zz(a)*zz(b)/sqrt(sum((xx(a,k)-xx(b,k))**2 for k in range(3))) for a in range(4) for b in range(a))
def ds(x:Real,y:Real,z:Real)->Real:
    return sqrt(x**2+y**2+z**2)
def dc(i:Nat,j:Nat)->Real:
    return ds(cc(i,0)-cc(j,0),cc(i,1)-cc(j,1),cc(i,2)-cc(j,2))
def dn(i:Nat,j:Nat)->Real:
    return ds(xx(j,0)-cc(i,0),xx(j,1)-cc(i,1),xx(j,2)-cc(i,2))
def att(i:Nat,j:Nat)->Real:
    return 3.5/rr(i) if (i%5==0 and j==0) or (i%5==1 and j==2) or (i%5==2 and j==3) else (1/dn(i,j) if rr(i)<=dn(i,j) else 0)
def rep(i:Nat,j:Nat)->Real:
    return 3.5/rr(j) if i%5==j%5 and i%5<3 else (1/dc(i,j) if 0.3<dc(i,j) else 3.5/rr(j))
def hh(i:Nat)->Real:
    return 7/rr(i)**2-sum(zz(j)*att(i,j) for j in range(4))
def same(o:Nat,n:Nat)->Real:
    return sum(0 if i==j else rep(o+i,o+j) for i in range(n) for j in range(n))
def env(n:Nat,l:Real,h:Real)->Real:
    return exp(-aa(n)*l**2)*(zz(n)**2/8/tt(n)+1.5*tt(n)*aa(n))-tt(n)*aa(n)**2/2*l**2*exp(-aa(n)*h**2)+zz(n)*(min(aa(n)*h,(1-exp(-aa(n)*h**2))/l) if 0.0123457<l else aa(n)*h)
def gp(k:Nat,i:Nat)->Real:
    return (real(i)+0.5)/20-ll(k)
def gd(i:Nat,j:Nat,k:Nat,n:Nat)->Real:
    return ds(gp(0,i)-xx(n,0),gp(1,j)-xx(n,1),gp(2,k)-xx(n,2))
def al(k:Nat)->Real:
    return exp(-(kk/0.64)*(pi/(ll(k)+ll(k)))**2)
def th(k:Nat)->Real:
    return sum(al(k)**(n*n) for n in range(9000))+al(k)**9000/(1-al(k))
c0=nr-9*mm-2*sum(3*zz(n)**2/8/tt(n) for n in range(4))-3.15-0.35*qq**2
assert 0<qq and 0<kk and all(0<aa(n) and 0<tt(n) and 0<zz(n) for n in range(4))
assert all(0<ll(k) and al(k)<1 for k in range(3))
assert all(0<rr(i) and all(abs(cc(i,k))+rr(i)<ll(k) for k in range(3)) for i in range(9))
assert all(i==j or i//5!=j//5 or rr(i)+rr(j)<dc(i,j) for i in range(9) for j in range(9))
assert nr+sum(hh(0+i) for i in range(5))+sum(hh(5+i) for i in range(4))+(same(0,5)+same(5,4)+sum(rep(0+i,5+j) for i in range(5) for j in range(4))+sum(rep(5+i,0+j) for i in range(4) for j in range(5)))/2 < -20.507
assert -78.14 <= -0.32*log(10*(exp(-c0/0.32)*prod(th(k%3) for k in range(27))))
assert all(sum(tt(n)*exp(-aa(n)*max(gd(i,j,k,n)-0.044,0)**2) for n in range(4))<=1-kk and sum(env(n,max(gd(i,j,k,n)-0.044,0),gd(i,j,k,n)+0.044) for n in range(4))-qq*(0.7*exp(-0.1*(gd(i,j,k,0)+0.044)**2))<=mm for i in range(176) for j in range(276) for k in range(236))
```

## Proof

Comments that start with `-->` or `/->` are Lean's own output: what is new in the first goal and its hypotheses before the next tactic, apart from very long entries. In them, … is a subterm that hasn't changed since that goal or hypothesis was last shown.

```lean
-- Left out here: 1305 repetitive declarations (Config, unit, unitOf, …, Facts).
section
open QM Numerics Finset Real
noncomputable def XX (n:ℕ):Space := !₂[xx n 0,xx n 1,xx n 2]
lemma nds (x y:Space):‖x-y‖=ds (x 0-y 0) (x 1-y 1) (x 2-y 2):=by
 simp [ds,EuclideanSpace.norm_eq,Fin.sum_univ_three]
lemma nuc:nuclei=nucleiOf 4 zz xx:=rfl
lemma nre:nuclearRepulsion nuclei=nr:=by rw [nuc,nuclearRepulsion_nucleiOf];/-> ⊢ ∑ a ∈ range 4, ∑ b ∈ range a, zz a * zz b / √(∑ k ∈ range 3, (xx a k - xx b k) ^ 2) = nr -/ rfl
lemma reg (x:Space):x∈region ↔ ∀k:Fin 3,|x k|<ll k:=by
 simp [region,Fin.forall_fin_succ,ll]
end

-- Module U
section
open QM Numerics Finset Real
set_option maxHeartbeats 400000
lemma rad (f:ℝ → ℝ)(c:Space):∫x,f ‖x-c‖=∫r in Set.Ioi 0,4*π*r^2*f r:=by
 rw [integral_sub_right_eq_self (fun x:Space=>f ‖x‖),integral_fun_norm_addHaar]
 --> ⊢ Module.finrank ℝ Space • volume.real (Metric.ball 0 1) • ∫ (y : ℝ) in Set.Ioi 0, y ^ (Module.finrank ℝ Space - 1) • f y = …
 simp [Measure.real,mul_assoc,integral_const_mul]
 --> ⊢ 3 * ((ENNReal.ofReal (π * 4 / 3)).toReal * ∫ (y : ℝ) in Set.Ioi 0, y ^ 2 * f y) = 4 * (π * ∫ (a : ℝ) in Set.Ioi 0, a ^ 2 * f a)
 rw [ENNReal.toReal_ofReal (by positivity)];/-> ⊢ 3 * (π * 4 / 3 * ∫ (y : ℝ) in Set.Ioi 0, y ^ 2 * f y) = 4 * (π * ∫ (a : ℝ) in Set.Ioi 0, a ^ 2 * f a) -/ ring
lemma pol {R:ℝ}(h:0<R)(f:ℝ → ℝ)(c:Fin 7 → ℝ)(s:ℝ)(a:∀r,0<r → r<R → f r=s*∑i,c i*r^i.val)(b:∀r,R≤ r → f r=0):∫r in Set.Ioi 0,f r=s*∑i,c i*(R^(i.val+1)/(i.val+1)):=by
 rw [setIntegral_eq_of_subset_of_forall_diff_eq_zero (s:=Set.Ioo 0 R) measurableSet_Ioi Set.Ioo_subset_Ioi_self (fun r h=>b r (by grind)),setIntegral_congr_fun measurableSet_Ioo (fun r h=>a r h.1 h.2),←integral_Ioc_eq_integral_Ioo,←intervalIntegral.integral_of_le h.le,intervalIntegral.integral_const_mul,intervalIntegral.integral_finset_sum (fun i _=>Continuous.intervalIntegrable (by fun_prop) _ _)]
 --> ⊢ s * ∑ i, ∫ (x : ℝ) in 0..R, c i * x ^ ↑i = s * ∑ i, c i * (R ^ (↑i + 1) / (↑↑i + 1))
 simp
noncomputable def pr (R r:ℝ):=√(105/(4*π*R^7))*max (R-r) 0^2
noncomputable def ob (R:ℝ)(c x:Space):=pr R ‖x-c‖
lemma pr0 {R r:ℝ}(h:R≤ r):pr R r=0:=by simp [pr,h]
section
variable {R:ℝ}(h:0<R)(c:Space)
include h
lemma pr1 {r:ℝ}(g:r<R):pr R r^2=105/(4*π*R^7)*(R-r)^4:=by
 rw [pr,mul_pow,sq_sqrt (by positivity),max_eq_left (by linarith)];/-> ⊢ 105 / (4 * π * R ^ 7) * ((R - r) ^ 2) ^ 2 = 105 / (4 * π * R ^ 7) * (R - r) ^ 4 -/ ring
lemma obt:Trial (ob R c):=by
 let b:ContDiffBump c:=⟨R,R+1,h,by linarith⟩
 have t:Trial b:=(Test.mk b.contDiff b.hasCompactSupport).trial
 have s:Tempered (ob R c):=by unfold ob pr;/-> ⊢ Tempered fun x => √(105 / (4 * π * R ^ 7)) * max (R - ‖x - c‖) 0 ^ 2 -/ fun_prop
 have e:ob R c=fun x=>ob R c x*b x:=by
  ext x
  --> x : Space  ⊢ ob R c x = ob R c x * ↑b x
  rcases le_total R ‖x-c‖ with g|g
  --> g : R ≤ ‖x - c‖
  · simp [ob,pr0 g]
  --> g : ‖x - c‖ ≤ R
  · rw [b.one_of_mem_closedBall (mem_closedBall_iff_norm.2 g),mul_one]
 rw [e];/-> ⊢ Trial fun x => ob R c x * ↑b x -/ fun_prop
lemma m2:∫r in Set.Ioi 0,4*π*r^2*pr R r^2=1:=by
 rw [pol h _ ![0,0,R^4,-4*R^3,6*R^2,-4*R,1] (105/R^7)]
 --> ⊢ 105 / R ^ 7 * ∑ i, ![0, 0, R ^ 4, -4 * R ^ 3, 6 * R ^ 2, -4 * R, 1] i * (R ^ (↑i + 1) / (↑↑i + 1)) = 1
 · simp [Fin.sum_univ_succ];field_simp;ring
 --> ⊢ ∀ (r : ℝ), 0 < r → r < R → 4 * π * r ^ 2 * pr R r ^ 2 = 105 / R ^ 7 * ∑ i, ![0, 0, R ^ 4, -4 * R ^ 3, 6 * R ^ 2, -4 * R, 1] i * r ^ ↑i
 · intro r a b;rw [pr1 h b];simp [Fin.sum_univ_succ];field_simp;/-> r : ℝ;  a : 0 < r;  b : r < R  ⊢ (R - r) ^ 4 = R ^ 4 + r * (-(4 * R ^ 3) + r * (R ^ 2 * 6 + r * (-(4 * R) + r))) -/ ring
 --> ⊢ ∀ (r : ℝ), R ≤ r → 4 * π * r ^ 2 * pr R r ^ 2 = 0
 · intro r a;/-> r : ℝ;  a : R ≤ r -/ simp [pr0 a]
lemma m1:∫r in Set.Ioi 0,4*π*r^2*pr R r^2/max r 0=3.5/R:=by
 rw [pol h _ ![0,R^4,-4*R^3,6*R^2,-4*R,1,0] (105/R^7)]
 --> ⊢ 105 / R ^ 7 * ∑ i, ![0, R ^ 4, -4 * R ^ 3, 6 * R ^ 2, -4 * R, 1, 0] i * (R ^ (↑i + 1) / (↑↑i + 1)) = 3.5 / R
 · simp [Fin.sum_univ_succ];field_simp;/-> ⊢ 105 * ((1 + 1 + 1) * (1 + 1 + 1 + 1) * (1 + 1 + 1 + 1 + 1) * (1 + 1 + 1 + 1 + 1 + 1) + (1 + 1) * (-(4 * (1 + 1 + 1 + 1) * (1 + 1 + 1 + 1 + 1) * (1 + 1 + 1 + 1 + 1 + 1)) + (1 + 1 + 1) * (6 * (1 + 1 + 1 + 1 + 1) * (1 + 1 + 1 + 1 + 1 + 1) + (1 + 1 + 1 + 1) * (-(4 * (1 + 1 + 1 + 1 + 1 + 1)) + (1 + 1 + 1 + 1 + 1))))) = (1 + 1) * (1 + 1 + 1) * (1 + 1 + 1 + 1) * (1 + 1 + 1 + 1 + 1) * (1 + 1 + 1 + 1 + 1 + 1) * 3.5 -/ ring
 --> ⊢ ∀ (r : ℝ), 0 < r → r < R → … = 105 / R ^ 7 * ∑ i, ![0, R ^ 4, -4 * R ^ 3, 6 * R ^ 2, -4 * R, 1, 0] i * r ^ ↑i
 · intro r a b;rw [pr1 h b];simp [Fin.sum_univ_succ,a.le];field_simp;ring
 --> ⊢ ∀ (r : ℝ), R ≤ r → 4 * π * r ^ 2 * pr R r ^ 2 / max r 0 = 0
 · intro r a;simp [pr0 a]
lemma obk:∫x,gradSq (ob R c) x=14/R^2:=by
 let f:=fun r:ℝ=>if r<R then 105/(π*R^7)*(R-r)^2 else 0
 have e:∫x,gradSq (ob R c) x=∫x,f ‖x-c‖:=by
  apply integral_congr_ae
  --> ⊢ gradSq (ob R c) =ᵐ[volume] fun a => f ‖a - c‖
  filter_upwards [volume.ae_ne c,measure_eq_zero_iff_ae_notMem.1 (Measure.addHaar_sphere volume c R)] with x a b
  --> x : Space;  a : x ≠ c;  b : x ∉ Metric.sphere c R  ⊢ gradSq (ob R c) x = f ‖x - c‖
  have n:=sub_ne_zero.2 a
  --> n : x - c ≠ 0
  have d:DifferentiableAt ℝ (fun y:Space=>‖y-c‖) x:=DifferentiableAt.norm ℝ (by fun_prop) n
  have k (p)(g:HasDerivAt (pr R) p ‖x-c‖):gradSq (ob R c) x=p^2:=by
   unfold gradSq ob
   --> ⊢ ∑ k, pd (unit k) (fun x => pr R ‖x - c‖) x ^ 2 = p ^ 2
   simp only [pd_comp (f:=fun y:Space=>‖y-c‖) g d,pd_norm _ a,mul_pow,div_pow,←mul_sum,←sum_div]
   --> ⊢ p ^ 2 * ((∑ i, (x.ofLp i - c.ofLp i) ^ 2) / ‖x - c‖ ^ 2) = p ^ 2
   rw [show ∑i,(x i-c i)^2=‖x-c‖^2 by simp [EuclideanSpace.norm_sq_eq]]
   --> ⊢ p ^ 2 * (‖x - c‖ ^ 2 / ‖x - c‖ ^ 2) = p ^ 2
   simp [n]
  rcases lt_or_gt_of_ne (show ‖x-c‖≠R by simpa using b) with g|g
  --> g : ‖x - c‖ < R
  · rw [k _ (((((hasDerivAt_id' ‖x-c‖).const_sub R).fun_pow 2).const_mul √(105/(4*π*R^7))).congr_of_eventuallyEq (by filter_upwards [gt_mem_nhds g] with r s;simp [pr,s.le])),mul_pow,sq_sqrt (by positivity)]
    --> ⊢ 105 / (4 * π * R ^ 7) * (↑2 * (R - ‖x - c‖) ^ (2 - 1) * -1) ^ 2 = f ‖x - c‖
    simp [f,g];/-> ⊢ 105 / (4 * π * R ^ 7) * (2 * (R - ‖x - c‖)) ^ 2 = 105 / (π * R ^ 7) * (R - ‖x - c‖) ^ 2 -/ ring
  --> g : R < ‖x - c‖
  · rw [k 0 ((hasDerivAt_const _ (0:ℝ)).congr_of_eventuallyEq ((lt_mem_nhds g).mono fun r s=>pr0 s.le))];/-> ⊢ 0 ^ 2 = f ‖x - c‖ -/ simp [f,g.not_gt]
 rw [e,rad,pol h _ ![0,0,R^2,-2*R,1,0,0] (420/R^7)]
 --> ⊢ 420 / R ^ 7 * ∑ i, ![0, 0, R ^ 2, -2 * R, 1, 0, 0] i * (R ^ (↑i + 1) / (↑↑i + 1)) = 14 / R ^ 2
 · simp [Fin.sum_univ_succ];field_simp;/-> ⊢ 420 * ((1 + 1 + 1 + 1) * (1 + 1 + 1 + 1 + 1) + (1 + 1 + 1) * (-(2 * (1 + 1 + 1 + 1 + 1)) + (1 + 1 + 1 + 1))) = (1 + 1 + 1) * (1 + 1 + 1 + 1) * (1 + 1 + 1 + 1 + 1) * 14 -/ ring
 --> ⊢ ∀ (r : ℝ), 0 < r → r < R → 4 * π * r ^ 2 * f r = 420 / R ^ 7 * ∑ i, ![0, 0, R ^ 2, -2 * R, 1, 0, 0] i * r ^ ↑i
 · intro r a b;simp [Fin.sum_univ_succ,f,b];field_simp;/-> r : ℝ;  a : 0 < r;  b : r < R  ⊢ 4 * 105 * (R - r) ^ 2 = 420 * (R ^ 2 + r * (-(R * 2) + r)) -/ ring
 --> ⊢ ∀ (r : ℝ), R ≤ r → 4 * π * r ^ 2 * f r = 0
 · intro r a;simp [f,a.not_gt]
noncomputable def po (R:ℝ)(c x:Space):=∫y,ob R c y^2/‖y-x‖
lemma poe (x):po R c x=∫r in Set.Ioi 0,4*π*r^2*pr R r^2/max r ‖x-c‖:=by
 have:=obt h c
 --> this : Trial (ob R c)
 exact newton_shells (ρ:=fun r=>pr R r^2) (by unfold pr;fun_prop) c x (by have z:Integrable (fun y=>1/‖y-x‖*ob R c y^2) volume:=(by fun_prop);/-> ⊢ Integrable (fun y => pr R ‖y - c‖ ^ 2 / ‖y - x‖) volume -/ exact z.congr (.of_forall fun y=>by dsimp [ob];/-> y : Space  ⊢ 1 / ‖y - x‖ * pr R ‖y - c‖ ^ 2 = pr R ‖y - c‖ ^ 2 / ‖y - x‖ -/ ring))
lemma po1 (x):po R c x≤3.5/R:=by
 rw [poe h,←m1 h]
 --> ⊢ ∫ (r : ℝ) in Set.Ioi 0, 4 * π * r ^ 2 * pr R r ^ 2 / max r ‖x - c‖ ≤ ∫ (r : ℝ) in Set.Ioi 0, 4 * π * r ^ 2 * pr R r ^ 2 / max r 0
 refine integral_mono_of_nonneg (.of_forall fun r=>by dsimp;positivity) (.of_integral_ne_zero (by rw [m1 h];positivity)) ?_
 --> ⊢ (fun r => …) ≤ᵐ[volume.restrict (Set.Ioi 0)] fun r => …
 filter_upwards [ae_restrict_mem measurableSet_Ioi] with r (a:0<r)
 --> r : ℝ;  a : 0 < r
 --> ⊢ 4 * π * r ^ 2 * pr R r ^ 2 / max r ‖x - c‖ ≤ 4 * π * r ^ 2 * pr R r ^ 2 / max r 0
 gcongr;/-> ⊢ 0 ≤ ‖x - c‖ -/ positivity
lemma po2 (x)(g:0<‖x-c‖):po R c x≤1/‖x-c‖:=by
 rw [poe h,←m2 h,←integral_div]
 --> ⊢ ∫ (r : ℝ) in Set.Ioi 0, 4 * π * r ^ 2 * pr R r ^ 2 / max r ‖x - c‖ ≤ ∫ (a : ℝ) in Set.Ioi 0, 4 * π * a ^ 2 * pr R a ^ 2 / ‖x - c‖
 refine integral_mono_of_nonneg (.of_forall fun r=>by dsimp;positivity) ((integrable_of_integral_eq_one (m2 h)).div_const _) (.of_forall fun r=>?_)
 --> r : ℝ
 --> ⊢ (fun r => 4 * π * r ^ 2 * pr R r ^ 2 / max r ‖x - c‖) r ≤ (fun a => 4 * π * a ^ 2 * pr R a ^ 2 / ‖x - c‖) r
 dsimp;gcongr;/-> ⊢ ‖x - c‖ ≤ max r ‖x - c‖ -/ simp
lemma po3 (x)(g:R≤‖x-c‖):po R c x=1/‖x-c‖:=by
 rw [poe h,←m2 h,←integral_div];congr 1;ext r
 --> r : ℝ  ⊢ 4 * π * r ^ 2 * pr R r ^ 2 / max r ‖x - c‖ = 4 * π * r ^ 2 * pr R r ^ 2 / ‖x - c‖
 rcases le_total R r with a|a
 --> a : R ≤ r
 · simp [pr0 a]
 --> a : r ≤ R
 · rw [max_eq_right (a.trans g)]
end
noncomputable def CC (n:ℕ):Space := !₂[cc n 0,cc n 1,cc n 2]
noncomputable def oo (i:ℕ):=ob (rr i) (CC i)
noncomputable def GG (f g:Space → ℝ):=∫y,∫z,f y*g z/‖y-z‖
lemma osu {i x}(h:oo i x≠0):‖x-CC i‖<rr i:=not_le.1 fun g=>h (pr0 g)
section
variable (F:A.Facts)
include F
lemma rp {i}(h:i<9):0<rr i:=(F.2.2.1 i (by simpa using h)).1
lemma on1 {i}(h:i<9):∫x,oo i x^2=1:=(rad (fun r=>pr (rr i) r^2) _).trans (m2 (rp F h))
lemma dis {i j}(a:i<9)(b:j<9)(c:i≠j)(d:i/5=j/5):oo i*oo j=0:=by
 ext x;by_contra h
 --> x : Space;  h : ¬(oo i * oo j) x = 0 x  ⊢ False
 obtain ⟨u,v⟩:=mul_ne_zero_iff.1 h
 --> u : oo i x ≠ 0;  v : oo j x ≠ 0
 have:=((F.2.2.2.1 i (by simpa using a) j (by simpa using b)).resolve_left c).resolve_left (by omega)
 --> this : rr i + rr j < dc i j
 have e:‖CC i-CC j‖=dc i j:=nds _ _
 have t:=dist_triangle_left (CC i) (CC j) x
 --> t : dist (CC i) (CC j) ≤ dist x (CC i) + dist x (CC j)
 simp only [dist_eq_norm] at t
 --> t : ‖CC i - CC j‖ ≤ ‖x - CC i‖ + ‖x - CC j‖
 linarith [osu u,osu v]
lemma gre {i j}(a:i<9)(b:j<9):GG (oo i*oo i) (oo j*oo j)≤ rep i j:=by
 have t:Trial (oo i):=obt (rp F a) _
 have e:GG (oo i*oo i) (oo j*oo j)=∫y,oo i y^2*po (rr j) (CC j) y:=by
  simp only [GG,po,←integral_const_mul];congr 1;ext y;congr 1;ext z;rw [norm_sub_rev];simp [oo];/-> y z : Space  ⊢ ob (rr i) (CC i) y * ob (rr i) (CC i) y * (ob (rr j) (CC j) z * ob (rr j) (CC j) z) / ‖z - y‖ = ob (rr i) (CC i) y ^ 2 * (ob (rr j) (CC j) z ^ 2 / ‖z - y‖) -/ ring
 have n:0≤ᵐ[volume] fun y=>oo i y^2*po (rr j) (CC j) y:=.of_forall fun y=>mul_nonneg (sq_nonneg _) (integral_nonneg fun y=>div_nonneg (sq_nonneg _) (norm_nonneg _))
 have k:=integral_mono_of_nonneg (g:=fun y=>oo i y^2*(3.5/rr j)) n (by fun_prop) (.of_forall fun y=>mul_le_mul_of_nonneg_left (po1 (rp F b) _ _) (sq_nonneg _))
 --> k : ∫ (a : Space), oo i a ^ 2 * po (rr j) (CC j) a ≤ ∫ (a : Space), oo i a ^ 2 * (3.5 / rr j)
 rw [integral_mul_const,on1 F a,one_mul] at k
 --> k : ∫ (a : Space), oo i a ^ 2 * po (rr j) (CC j) a ≤ 3.5 / rr j
 rw [e,rep];split_ifs with u v
 --> u : i % 5 = j % 5 ∧ i % 5 < 3  ⊢ ∫ (y : Space), oo i y ^ 2 * po (rr j) (CC j) y ≤ 3.5 / rr j
 · exact k
 --> u : ¬(i % 5 = j % 5 ∧ i % 5 < 3);  v : 0.3 < dc i j
 --> ⊢ ∫ (y : Space), oo i y ^ 2 * po (rr j) (CC j) y ≤ 1 / dc i j
 · have d:‖CC j-CC i‖=dc i j:=(norm_sub_rev _ _).trans (nds _ _)
   rw [←d]
   --> ⊢ ∫ (y : Space), oo i y ^ 2 * po (rr j) (CC j) y ≤ 1 / ‖CC j - CC i‖
   refine le_trans (integral_mono_of_nonneg (g:=fun y=>oo i y^2/‖y-CC j‖) n (by fun_prop) ?_) (po2 (rp F a) (CC i) (CC j) (by linarith))
   --> ⊢ (fun y => oo i y ^ 2 * po (rr j) (CC j) y) ≤ᵐ[volume] fun y => oo i y ^ 2 / ‖y - CC j‖
   filter_upwards [volume.ae_ne (CC j)] with y h
   --> y : Space;  h : y ≠ CC j  ⊢ oo i y ^ 2 * po (rr j) (CC j) y ≤ oo i y ^ 2 / ‖y - CC j‖
   rw [div_eq_mul_one_div];gcongr;/-> ⊢ po (rr j) (CC j) y ≤ 1 / ‖y - CC j‖ -/ exact po2 (rp F b) _ _ (norm_sub_pos_iff.2 h)
 --> u : ¬(i % 5 = j % 5 ∧ i % 5 < 3);  v : ¬0.3 < dc i j
 --> ⊢ ∫ (y : Space), oo i y ^ 2 * po (rr j) (CC j) y ≤ 3.5 / rr j
 · exact k
lemma hre {i}(a:i<9):form₁ (fun y=> -(nuclei.map fun n=>n.1/‖y-n.2‖).sum) (oo i) (oo i)≤ hh i:=by
 have p:=rp F a
 --> p : 0 < rr i
 have t:Trial (oo i):=obt p _
 simp only [nuc,sum_nucleiOf]
 --> ⊢ form₁ (fun y => -∑ x ∈ range 4, zz x / ‖y - !₂[xx x 0, xx x 1, xx x 2]‖) (oo i) (oo i) ≤ hh i
 change form₁ (fun y=> -∑n∈range 4,zz n/‖y-XX n‖) _ _≤_
 --> ⊢ form₁ (fun y => -∑ n ∈ range 4, zz n / ‖y - XX n‖) (oo i) (oo i) ≤ hh i
 rw [form₁_self (by fun_prop) t]
 --> ⊢ (∫ (x : Space), gradSq (oo i) x) / 2 + ∫ (x : Space), (-∑ n ∈ range 4, zz n / ‖x - XX n‖) * oo i x ^ 2 ≤ hh i
 simp only [neg_mul,integral_neg,sum_mul]
 --> ⊢ … + -∫ (a : Space), ∑ i_1 ∈ range 4, zz i_1 / ‖a - XX i_1‖ * oo i a ^ 2 ≤ hh i
 rw [integral_finsetSum _ (by intros;fun_prop),hh,←sub_eq_add_neg]
 --> ⊢ … - ∑ i_1 ∈ range 4, ∫ (a : Space), zz i_1 / ‖a - XX i_1‖ * oo i a ^ 2 ≤ 7 / rr i ^ 2 - ∑ j ∈ range 4, zz j * att i j
 refine sub_le_sub (by rw [oo,obk p];apply le_of_eq;ring) (sum_le_sum fun j b=>?_)
 --> j : ℕ;  b : j ∈ range 4  ⊢ zz j * att i j ≤ ∫ (a : Space), zz j / ‖a - XX j‖ * oo i a ^ 2
 have e:∫x,zz j/‖x-XX j‖*oo i x^2=zz j*po (rr i) (CC i) (XX j):=by
  rw [po,←integral_const_mul,oo];congr 1;ext x;/-> x : Space  ⊢ zz j / ‖x - XX j‖ * ob (rr i) (CC i) x ^ 2 = zz j * (ob (rr i) (CC i) x ^ 2 / ‖x - XX j‖) -/ ring
 rw [e];refine mul_le_mul_of_nonneg_left ?_ (F.1.2.2 j (by simpa using b)).2.2.le
 --> ⊢ att i j ≤ po (rr i) (CC i) (XX j)
 have d:‖XX j-CC i‖=dn i j:=nds _ _
 unfold att;split_ifs with u v
 --> u : i % 5 = 0 ∧ j = 0 ∨ i % 5 = 1 ∧ j = 2 ∨ i % 5 = 2 ∧ j = 3  ⊢ 3.5 / rr i ≤ po (rr i) (CC i) (XX j)
 · have:XX j=CC i:=by
    rcases u with ⟨u,rfl⟩|⟨u,rfl⟩|⟨u,rfl⟩ <;> interval_cases i <;> first | omega | rfl
   rw [poe p,this,sub_self,norm_zero,m1 p]
 --> u : ¬(i % 5 = 0 ∧ j = 0 ∨ i % 5 = 1 ∧ j = 2 ∨ i % 5 = 2 ∧ j = 3);  v : rr i ≤ dn i j
 --> ⊢ 1 / dn i j ≤ po (rr i) (CC i) (XX j)
 · rw [po3 p _ _ (by linarith),d]
 --> u : ¬(i % 5 = 0 ∧ j = 0 ∨ i % 5 = 1 ∧ j = 2 ∨ i % 5 = 2 ∧ j = 3);  v : ¬rr i ≤ dn i j
 --> ⊢ 0 ≤ po (rr i) (CC i) (XX j)
 · exact integral_nonneg fun y=>div_nonneg (sq_nonneg _) (norm_nonneg _)
lemma upper:∃ψ,Admits ((molecule 9 5 nuclei).confine region).Allowed ψ ∧ ∫x,ψ x^2=1 ∧ form (molecule 9 5 nuclei) ψ ψ< -20.507:=by
 have O (o n:ℕ)(h:o=0∧n=5∨o=5∧n=4):Orbitals n fun i=>oo (o+i):=by
  refine ⟨fun i a=>obt (rp F (by omega)) _,fun i a j b=>?_⟩
  --> i : ℕ;  a : i < n;  j : ℕ;  b : j < n
  --> ⊢ ∫ (y : Space), oo (o + i) y * oo (o + j) y = if i = j then 1 else 0
  split_ifs with e
  --> e : i = j  ⊢ ∫ (y : Space), oo (o + i) y * oo (o + j) y = 1
  · simp only [e,←sq];/-> ⊢ ∫ (y : Space), oo (o + j) y ^ 2 = 1 -/ exact on1 F (by omega)
  --> e : ¬i = j  ⊢ ∫ (y : Space), oo (o + i) y * oo (o + j) y = 0
  · change integral volume (oo _*oo _)=0
    --> ⊢ integral volume (oo (o + i) * oo (o + j)) = 0
    rw [dis F];simp;/-> ⊢ o + i < 9 -/ all_goals omega
 have S (o n:ℕ)(h:o=0∧n=5∨o=5∧n=4):∑i∈range n,∑j∈range n,(GG (oo (o+i)*oo (o+i)) (oo (o+j)*oo (o+j))-GG (oo (o+i)*oo (o+j)) (oo (o+j)*oo (o+i)))≤ same o n:=by
  refine sum_le_sum fun i a=>sum_le_sum fun j b=>?_
  --> i : ℕ;  a : i ∈ range n;  j : ℕ;  b : j ∈ range n  ⊢ … - … ≤ if i = j then 0 else rep (o + i) (o + j)
  rw [mem_range] at a b
  --> a : i < n;  b : j < n
  split_ifs with e
  --> e : i = j
  --> ⊢ GG (oo (o + i) * oo (o + i)) (oo (o + j) * oo (o + j)) - GG (oo (o + i) * oo (o + j)) (oo (o + j) * oo (o + i)) ≤ 0
  · simp [e]
  --> e : ¬i = j  ⊢ … ≤ rep (o + i) (o + j)
  · refine (sub_le_self _ ?_).trans (gre F (by omega) (by omega))
    --> ⊢ 0 ≤ GG (oo (o + i) * oo (o + j)) (oo (o + j) * oo (o + i))
    refine integral_nonneg fun y=>integral_nonneg fun z=>?_;dsimp [oo,ob,pr];/-> y z : Space  ⊢ 0 ≤ √(105 / (4 * π * rr (o + i) ^ 7)) * max (rr (o + i) - ‖y - CC (o + i)‖) 0 ^ 2 * (√(105 / (4 * π * rr (o + j) ^ 7)) * max (rr (o + j) - ‖y - CC (o + j)‖) 0 ^ 2) * (√(105 / (4 * π * rr (o + j) ^ 7)) * max (rr (o + j) - ‖z - CC (o + j)‖) 0 ^ 2 * (√(105 / (4 * π * rr (o + i) ^ 7)) * max (rr (o + i) - ‖z - CC (o + i)‖) 0 ^ 2)) / ‖y - z‖ -/ positivity
 have a:=O 0 5 (by simp)
 --> a : Orbitals 5 fun i => oo (0 + i)
 have b:=O 5 4 (by simp)
 --> b : Orbitals 4 fun i => oo (5 + i)
 obtain ⟨t,p,n⟩:=occupy_spec (N:=9) a b rfl
 --> t : Trial (occupy 9 5 (fun i => oo (0 + i)) fun i => oo (5 + i))
 --> p : Pauli 5 (occupy 9 5 (fun i => oo (0 + i)) fun i => oo (5 + i))
 --> n : ∫ (x : Config 9), occupy 9 5 (fun i => oo (0 + i)) (fun i => oo (5 + i)) x ^ 2 = 1
 refine ⟨_,admits_confined t p ?_,n,lt_of_le_of_lt ?_ F.2.2.2.2.1⟩
 --> ⊢ ∀ (x : Config 9), occupy 9 5 (fun i => oo (0 + i)) (fun i => oo (5 + i)) x ≠ 0 → ∀ (i : Fin 9), x i ∈ region
 · intro x h i
   --> x : Config 9;  h : occupy 9 5 (fun i => oo (0 + i)) (fun i => oo (5 + i)) x ≠ 0;  i : Fin 9
   by_contra g
   --> g : x i ∉ region  ⊢ False
   have z (j)(l:j<9):oo j (x i)=0:=by
    by_contra u
    --> u : ¬oo j (x i) = 0  ⊢ False
    refine g ((reg _).2 fun k=>?_)
    --> k : Fin 3  ⊢ |(x i).ofLp k| < ll ↑k
    have v:=(F.2.2.1 j (by simpa using l)).2 k (by simp)
    --> v : |cc j ↑k| + rr j < ll ↑k
    have w:|x i k-CC j k|≤‖x i-CC j‖:=PiLp.norm_apply_le (x i-CC j) k
    rw [show CC j k=cc j k by fin_cases k <;> rfl] at w
    --> w : |(x i).ofLp k - cc j ↑k| ≤ ‖x i - CC j‖
    linarith [osu u,abs_sub_abs_le_abs_sub (x i k) (cc j k)]
   apply h;unfold occupy slater
   --> ⊢ (Matrix.of fun i k => sameSpin 5 i k * (fun i => if ↑i < 5 then (fun i => oo (0 + i)) ↑i else (fun i => oo (5 + i)) (↑i - 5)) k (x i)).det / √(Slater.count 9 5) = 0
   rw [Matrix.det_eq_zero_of_row_eq_zero i,zero_div]
   --> ⊢ ∀ (j : Fin 9), Matrix.of (fun i k => …) i j = 0
   intro j;simp only [Matrix.of_apply];/-> j : Fin 9  ⊢ sameSpin 5 i j * (if ↑j < 5 then oo (0 + ↑j) else oo (5 + (↑j - 5))) (x i) = 0 -/ split_ifs <;> rw [z _ (by omega),mul_zero]
 --> ⊢ form (molecule 9 5 nuclei) (occupy 9 5 (fun i => oo (0 + i)) fun i => oo (5 + i)) (occupy 9 5 (fun i => oo (0 + i)) fun i => oo (5 + i)) ≤ nr + ∑ i ∈ range 5, hh (0 + i) + ∑ i ∈ range 4, hh (5 + i) + (same 0 5 + same 5 4 + ∑ i ∈ range 5, ∑ j ∈ range 4, rep (0 + i) (5 + j) + ∑ i ∈ range 4, ∑ j ∈ range 5, rep (5 + i) (0 + j)) / 2
 · rw [(elements_molecule 9 5 nuclei).single a b rfl,nre]
   refine add_le_add (add_le_add (add_le_add le_rfl ?_) ?_) (div_le_div_of_nonneg_right (add_le_add (add_le_add (add_le_add (S 0 5 (by simp)) (S 5 4 (by simp))) ?_) ?_) (by norm_num))
   --> ⊢ ∑ i ∈ range 5, form₁ (fun y => -(List.map (fun n => n.1 / ‖y - n.2‖) nuclei).sum) (oo (0 + i)) (oo (0 + i)) ≤ ∑ i ∈ range 5, hh (0 + i)
   iterate 2 exact sum_le_sum fun i h=>hre F (by rw [mem_range] at h;omega)
   --> ⊢ ∑ i ∈ range 5, ∑ j ∈ range 4, ∫ (y : Space) (z : Space), (oo (0 + i) * oo (0 + i)) y * (oo (5 + j) * oo (5 + j)) z / ‖y - z‖ ≤ …
   all_goals exact sum_le_sum fun i h=>sum_le_sum fun j g=>gre F (by rw [mem_range] at h;omega) (by rw [mem_range] at g;omega)
end
end

-- Module V
section
open QM Numerics Finset Real
noncomputable def ww (a:ℝ)(c x:Space):=exp (-a*‖x-c‖^2)
noncomputable def ee (a t Z:ℝ)(c x:Space):=ww a c x*(Z^2/8/t+1.5*t*a)-t*a^2/2*‖x-c‖^2*ww a c x+Z*((1-ww a c x)/‖x-c‖)
lemma wt {a}(h:0<a)(c):Trial (ww a c):=by unfold ww;fun_prop (disch:=positivity)
lemma loc {a t Z:ℝ}(ha:0<a)(ht:0<t)(hZ:0<Z)(c:Space):∃f:Space → ℝ,Rapid f ∧ ∫x,f x^2≤1 ∧ ∀u,Test u → 0≤(∫x,(t*ww a c x*gradSq u x/2+(ee a t Z c x-Z/‖x-c‖)*u x^2))+3*Z^2/8/t*(∫x,f x*u x)^2:=by
 have z:0<Z/t:=by positivity
 have q:(0,0,0)∈hydrogenShells 1:=by decide
 let g:=ww (a/2) c
 have gt:Trial g:=wt (by positivity) c
 have w:=wt ha c
 --> w : Trial (ww a c)
 have gs:ContDiff ℝ (⊤:ℕ∞) g:=(contDiff_const.mul ((contDiff_id.sub contDiff_const).norm_sq ℝ)).exp
 have gd:Differentiable ℝ g:=gs.differentiable (by simp)
 have g2 (x):ww a c x=g x^2:=by simp only [g,ww,←exp_nat_mul];congr 1;/-> ⊢ -a * ‖x - c‖ ^ 2 = ↑2 * (-(a / 2) * ‖x - c‖ ^ 2) -/ ring
 have d (k):pd (unit k) g=fun x=> -a*(x k-c k)*g x:=by
  ext x
  --> x : Space  ⊢ pd (unit k) g x = -a * (x.ofLp k - c.ofLp k) * g x
  have:=((((hasFDerivAt_id x).sub_const c).norm_sq).const_mul (-(a/2))).exp.fderiv
  --> this : fderiv ℝ (fun x => rexp (-(a / 2) * ‖id x - c‖ ^ 2)) x = rexp (-(a / 2) * ‖id x - c‖ ^ 2) • -(a / 2) • 2 • (innerSL ℝ) (id x - c) ∘SL ContinuousLinearMap.id ℝ Space
  unfold pd g ww;erw [this];simp [unit,EuclideanSpace.inner_single_right];/-> ⊢ rexp (-(a / 2 * ‖x - c‖ ^ 2)) * (a / 2 * (2 * (x.ofLp k - c.ofLp k))) = a * (x.ofLp k - c.ofLp k) * rexp (-(a / 2 * ‖x - c‖ ^ 2)) -/ ring
 have dd (k x):pd (unit k) (pd (unit k) g) x=(a^2*(x k-c k)^2-a)*g x:=by
  rw [d];simp (disch:=fun_prop) only [pd_mul,pd_const,pd_sub,pd_coord,d];simp [unit];/-> ⊢ -(a * g x) + a * (x.ofLp k - c.ofLp k) * (a * (x.ofLp k - c.ofLp k) * g x) = … -/ ring
 let s:=fun x=>hydrogenState (Z/t) (0,0,0) (x-c)
 have st:Trial s:=by simp only [s,hydrogenState_zero z];/-> ⊢ Trial fun x => √((Z / t) ^ 3 / π) * rexp (-(Z / t) * ‖x - c‖) -/ fun_prop (disch:=positivity)
 have sn:∫x,s x^2=1:=by
  rw [integral_sub_right_eq_self (fun x=>hydrogenState (Z/t) (0,0,0) x^2)]
  --> ⊢ ∫ (x : Space), hydrogenState (Z / t) (0, 0, 0) x ^ 2 ∂volume = 1
  simpa [sq] using hydrogenState_orthonormal z q q
 refine ⟨fun x=>s x*g x,by fun_prop,?_,fun u hu=>?_⟩
 --> ⊢ ∫ (x : Space), (fun x => s x * g x) x ^ 2 ≤ 1
 · rw [←sn];refine integral_mono (by fun_prop) (by fun_prop) fun x=>?_
   --> x : Space  ⊢ (fun x => s x * g x) x ^ 2 ≤ s x ^ 2
   dsimp only;rw [mul_pow,←g2];/-> ⊢ s x ^ 2 * ww a c x ≤ s x ^ 2 -/ exact mul_le_of_le_one_right (sq_nonneg _) (exp_le_one_iff.2 (by nlinarith [sq_nonneg ‖x-c‖]))
 --> u : Space → ℝ;  hu : Test u
 --> ⊢ 0 ≤ … + 3 * Z ^ 2 / 8 / t * (∫ (x : Space), (fun x => s x * g x) x * u x) ^ 2
 have v:Test fun x=>g x*u x:=⟨gs.mul hu.smooth,hu.compact.mul_left⟩
 have H:=hydrogen_gap z c v
 --> H : (-(Z / t) ^ 2 / 8 * ∫ (x : Space), (g x * u x) ^ 2) - 3 * (Z / t) ^ 5 / (8 * π) * (∫ (x : Space), rexp (-(Z / t) * ‖x - c‖) * (g x * u x)) ^ 2 ≤ form₁ (fun x => -(Z / t) / ‖x - c‖) (fun x => g x * u x) fun x => g x * u x
 rw [form₁_self (by fun_prop) v.trial] at H
 --> H : … ≤ (∫ (x : Space), gradSq (fun x => g x * u x) x) / 2 + ∫ (x : Space), -(Z / t) / ‖x - c‖ * (g x * u x) ^ 2
 have K:∫x,gradSq (fun x=>g x*u x) x=∫x,∑k,(g x^2*pd (unit k) u x^2-g x*((a^2*(x k-c k)^2-a)*g x)*u x^2):=by
  unfold gradSq
  --> ⊢ ∫ (x : Space), ∑ k, pd (unit k) (fun x => g x * u x) x ^ 2 = …
  rw [integral_finsetSum _ (by intros;fun_prop),integral_finsetSum _ (by intros;/-> i✝ : Fin 3;  a✝ : i✝ ∈ univ  ⊢ Integrable (fun x => g x ^ 2 * pd (unit i✝) u x ^ 2 - g x * ((a ^ 2 * (x.ofLp i✝ - c.ofLp i✝) ^ 2 - a) * g x) * u x ^ 2) volume -/ fun_prop)]
  --> ⊢ ∑ i, ∫ (a : Space), pd (unit i) (fun x => g x * u x) a ^ 2 = ∑ i, ∫ (a_1 : Space), g a_1 ^ 2 * pd (unit i) u a_1 ^ 2 - g a_1 * ((a ^ 2 * (a_1.ofLp i - c.ofLp i) ^ 2 - a) * g a_1) * u a_1 ^ 2
  congr 1;ext k;rw [integral_pd_mul_sq gs hu,integral_sub (by fun_prop) (by fun_prop)];/-> k : Fin 3  ⊢ (∫ (x : Space), g x ^ 2 * pd (unit k) u x ^ 2) - ∫ (x : Space), g x * pd (unit k) (pd (unit k) g) x * u x ^ 2 = (∫ (a : Space), g a ^ 2 * pd (unit k) u a ^ 2) - ∫ (a_1 : Space), g a_1 * ((a ^ 2 * (a_1.ofLp k - c.ofLp k) ^ 2 - a) * g a_1) * u a_1 ^ 2 -/ simp only [dd]
 have E (x):t*ww a c x*gradSq u x/2+(ee a t Z c x-Z/‖x-c‖)*u x^2=t/2*(∑k,(g x^2*pd (unit k) u x^2-g x*((a^2*(x k-c k)^2-a)*g x)*u x^2))+t*(-(Z/t)/‖x-c‖*(g x*u x)^2)+t*(Z/t)^2/8*(g x*u x)^2:=by
  simp [ee,g2,gradSq,EuclideanSpace.norm_sq_eq,Fin.sum_univ_three];field_simp;ring
 have J:3*Z^2/8/t*(∫x,s x*g x*u x)^2=t*(3*(Z/t)^5/(8*π)*(∫x,exp (-(Z/t)*‖x-c‖)*(g x*u x))^2):=by
  simp only [s,hydrogenState_zero z,mul_assoc,integral_const_mul]
  --> ⊢ 3 * Z ^ 2 / 8 / t * (√((Z / t) ^ 3 / π) * ∫ (a : Space), rexp (-(Z / t) * ‖a - c‖) * (g a * u a)) ^ 2 = …
  rw [mul_pow,sq_sqrt (by positivity)];/-> ⊢ 3 * Z ^ 2 / 8 / t * ((Z / t) ^ 3 / π * (∫ (a : Space), …) ^ 2) = … -/ field_simp
 simp only [E]
 --> ⊢ 0 ≤ (∫ (x : Space), t / 2 * ∑ x_1, (g x ^ 2 * pd (unit x_1) u x ^ 2 - g x * ((a ^ 2 * (x.ofLp x_1 - c.ofLp x_1) ^ 2 - a) * g x) * u x ^ 2) + t * (-(Z / t) / ‖x - c‖ * (g x * u x) ^ 2) + t * (Z / t) ^ 2 / 8 * (g x * u x) ^ 2) + 3 * Z ^ 2 / 8 / t * (∫ (x : Space), s x * g x * u x) ^ 2
 rw [J,integral_add (by fun_prop) (by fun_prop),integral_add (by fun_prop) (by fun_prop)]
 --> ⊢ 0 ≤ (((∫ (a_1 : Space), t / 2 * ∑ x, (g a_1 ^ 2 * pd (unit x) u a_1 ^ 2 - g a_1 * ((a ^ 2 * (a_1.ofLp x - c.ofLp x) ^ 2 - a) * g a_1) * u a_1 ^ 2)) + ∫ (a : Space), t * (-(Z / t) / ‖a - c‖ * (g a * u a) ^ 2)) + ∫ (a : Space), t * (Z / t) ^ 2 / 8 * (g a * u a) ^ 2) + t * (3 * (Z / t) ^ 5 / (8 * π) * (∫ (x : Space), rexp (-(Z / t) * ‖x - c‖) * (g x * u x)) ^ 2)
 simp only [integral_const_mul];rw [←K];/-> ⊢ 0 ≤ (((t / 2 * ∫ (x : Space), gradSq (fun x => g x * u x) x) + t * ∫ (a : Space), -(Z / t) / ‖a - c‖ * (g a * u a) ^ 2) + t * (Z / t) ^ 2 / 8 * ∫ (a : Space), (g a * u a) ^ 2) + … -/ linear_combination t*H
section
variable (F:A.Facts)
include F
lemma ps {n}(h:n∈range 4):0<aa n∧0<tt n∧0<zz n:=F.1.2.2 n (by simpa using h)
lemma grid (x)(h:x∈region):∑n∈range 4,tt n*ww (aa n) (XX n) x≤1-kk ∧ ∑n∈range 4,ee (aa n) (tt n) (zz n) (XX n) x-qq*(0.7*ww 0.1 (XX 0) x)≤ mm:=by
 have G (k:Fin 3)(N:ℕ)(e:ll k*40=N):∃i<N,(x k-gp k i)^2≤1/1600:=by
  obtain ⟨a,b⟩:=abs_lt.1 ((reg x).1 h k)
  --> a : -ll ↑k < x.ofLp k;  b : x.ofLp k < ll ↑k
  have p:0≤(x k+ll k)*20:=by linarith
  refine ⟨⌊(x k+ll k)*20⌋₊,(Nat.floor_lt p).2 (by linarith),?_⟩
  --> ⊢ (x.ofLp k - gp ↑k ⌊(x.ofLp k + ll ↑k) * 20⌋₊) ^ 2 ≤ 1 / 1600
  unfold gp;/-> ⊢ (x.ofLp k - ((↑⌊(x.ofLp k + ll ↑k) * 20⌋₊ + 0.5) / 20 - ll ↑k)) ^ 2 ≤ 1 / 1600 -/ nlinarith [Nat.floor_le p,Nat.lt_floor_add_one ((x k+ll k)*20)]
 obtain ⟨i,a,a'⟩:=G 0 176 (by norm_num [ll])
 --> i : ℕ;  a : i < 176;  a' : (x.ofLp 0 - gp (↑0) i) ^ 2 ≤ 1 / 1600
 obtain ⟨j,b,b'⟩:=G 1 276 (by norm_num [ll])
 --> j : ℕ;  b : j < 276;  b' : (x.ofLp 1 - gp (↑1) j) ^ 2 ≤ 1 / 1600
 obtain ⟨k,c,c'⟩:=G 2 236 (by norm_num [ll])
 --> k : ℕ;  c : k < 236;  c' : (x.ofLp 2 - gp (↑2) k) ^ 2 ≤ 1 / 1600
 have H:=F.2.2.2.2.2.2.1 i (by simpa using a) j (by simpa using b) k (by simpa using c)
 --> H : ∑ n ∈ range 4, tt n * rexp (-aa n * max (gd i j k n - 44e-3) 0 ^ 2) ≤ 1 - kk ∧ ∑ n ∈ range 4, env n (max (gd i j k n - 44e-3) 0) (gd i j k n + 44e-3) - qq * (0.7 * rexp (-0.1 * (gd i j k 0 + 44e-3) ^ 2)) ≤ mm
 let y:Space:=!₂[gp 0 i,gp 1 j,gp 2 k]
 have d:‖x-y‖≤0.044:=by
  rw [nds,ds];/-> ⊢ √((x.ofLp 0 - y.ofLp 0) ^ 2 + (x.ofLp 1 - y.ofLp 1) ^ 2 + (x.ofLp 2 - y.ofLp 2) ^ 2) ≤ 44e-3 -/ exact sqrt_le_iff.2 ⟨by norm_num,(add_le_add (add_le_add a' b') c').trans (by norm_num)⟩
 have D (n):max (gd i j k n-0.044) 0≤‖x-XX n‖∧‖x-XX n‖≤ gd i j k n+0.044:=by
  have e:‖y-XX n‖=gd i j k n:=nds _ _
  have:=abs_norm_sub_norm_le (x-XX n) (y-XX n)
  --> this : |‖x - XX n‖ - ‖y - XX n‖| ≤ ‖x - XX n - (y - XX n)‖
  rw [sub_sub_sub_cancel_right,abs_le] at this
  --> this : -‖x - y‖ ≤ ‖x - XX n‖ - ‖y - XX n‖ ∧ ‖x - XX n‖ - ‖y - XX n‖ ≤ ‖x - y‖
  exact ⟨max_le (by linarith) (norm_nonneg _),by linarith⟩
 refine ⟨le_trans (sum_le_sum fun n m=>?_) H.1,le_trans (sub_le_sub (sum_le_sum fun n m=>?_) ?_) H.2⟩
 --> n : ℕ;  m : n ∈ range 4
 --> ⊢ tt n * ww (aa n) (XX n) x ≤ tt n * rexp (-aa n * max (gd i j k n - 44e-3) 0 ^ 2)
 · obtain ⟨p,q,z⟩:=ps F m
   --> p : 0 < aa n;  q : 0 < tt n;  z : 0 < zz n
   have:=(D n).1
   --> this : max (gd i j k n - 44e-3) 0 ≤ ‖x - XX n‖
   simp only [ww,neg_mul];/-> ⊢ tt n * rexp (-(aa n * ‖x - XX n‖ ^ 2)) ≤ tt n * rexp (-(aa n * max (gd i j k n - 44e-3) 0 ^ 2)) -/ gcongr
 --> n : ℕ;  m : n ∈ range 4
 --> ⊢ ee (aa n) (tt n) (zz n) (XX n) x ≤ env n (max (gd i j k n - 44e-3) 0) (gd i j k n + 44e-3)
 · obtain ⟨p,q,z⟩:=ps F m
   --> p : 0 < aa n;  q : 0 < tt n;  z : 0 < zz n
   obtain ⟨l,u⟩:=D n
   --> l : max (gd i j k n - 44e-3) 0 ≤ ‖x - XX n‖;  u : ‖x - XX n‖ ≤ gd i j k n + 44e-3
   have r:=norm_nonneg (x-XX n)
   --> r : 0 ≤ ‖x - XX n‖
   simp only [ee,env,ww,neg_mul]
   refine add_le_add (by gcongr) (mul_le_mul_of_nonneg_left ?_ z.le)
   --> ⊢ (1 - rexp (-(aa n * ‖x - XX n‖ ^ 2))) / ‖x - XX n‖ ≤ if 123457e-7 < max (gd i j k n - 44e-3) 0 then min (aa n * (gd i j k n + 44e-3)) ((1 - rexp (-(aa n * (gd i j k n + 44e-3) ^ 2))) / max (gd i j k n - 44e-3) 0) else aa n * (gd i j k n + 44e-3)
   have e:(1-exp (-(aa n*‖x-XX n‖^2)))/‖x-XX n‖≤ aa n*(gd i j k n+0.044):=
    le_trans (div_le_of_le_mul₀ r (by positivity) (by linarith [add_one_le_exp (-(aa n*‖x-XX n‖^2))])) (mul_le_mul_of_nonneg_left u p.le)
   split_ifs with v
   --> v : 123457e-7 < max (gd i j k n - 44e-3) 0
   --> ⊢ (1 - rexp (-(aa n * ‖x - XX n‖ ^ 2))) / ‖x - XX n‖ ≤ min (aa n * (gd i j k n + 44e-3)) ((1 - rexp (-(aa n * (gd i j k n + 44e-3) ^ 2))) / max (gd i j k n - 44e-3) 0)
   · exact le_min e (div_le_div₀ (sub_nonneg.2 (exp_le_one_iff.2 (neg_nonpos.2 (by positivity)))) (by gcongr) (lt_trans (by norm_num) v) l)
   --> v : ¬123457e-7 < max (gd i j k n - 44e-3) 0
   --> ⊢ (1 - rexp (-(aa n * ‖x - XX n‖ ^ 2))) / ‖x - XX n‖ ≤ aa n * (gd i j k n + 44e-3)
   · exact e
 --> ⊢ qq * (0.7 * rexp (-0.1 * (gd i j k 0 + 44e-3) ^ 2)) ≤ qq * (0.7 * ww 0.1 (XX 0) x)
 · have:=F.1.1
   --> this : 0 < qq
   have:=(D 0).2
   --> this : ‖x - XX 0‖ ≤ gd i j k 0 + 44e-3
   simp only [ww,neg_mul];/-> ⊢ qq * (0.7 * rexp (-(0.1 * (gd i j k 0 + 44e-3) ^ 2))) ≤ qq * (0.7 * rexp (-(0.1 * ‖x - XX 0‖ ^ 2))) -/ gcongr
set_option maxHeartbeats 2000000 in
lemma low {up ψ}(hup:up≤9)(h:((molecule 9 up nuclei).confine region).IsState ψ):c0+kk/2*∑i,∫x,gradSqOf i ψ x≤(molecule 9 up nuclei).energy ψ:=by
 have T:Test ψ:=⟨h.1,h.2.1⟩
 have N:=h.2.2.2
 --> N : ∫ (x : Fin 9 → Space), ψ x ^ 2 = 1
 let Q:=fun n i (x:Config 9)=>tt n*ww (aa n) (XX n) (x i)*gradSqOf i ψ x/2+(ee (aa n) (tt n) (zz n) (XX n) (x i)-zz n/‖x i-XX n‖)*ψ x^2
 have I (n)(m:n∈range 4)(i):Integrable (Q n i):=by
  have:=(wt (ps F m).1 (XX n)).tempered
  --> this : Tempered (ww (aa n) (XX n))
  unfold Q ee gradSqOf;/-> ⊢ Integrable (fun x => (tt n * ww (aa n) (XX n) (x i) * ∑ k, pd (unitOf i k) ψ x ^ 2) / 2 + (ww (aa n) (XX n) (x i) * (zz n ^ 2 / 8 / tt n + 1.5 * tt n * aa n) - tt n * aa n ^ 2 / 2 * ‖x i - XX n‖ ^ 2 * ww (aa n) (XX n) (x i) + zz n * ((1 - ww (aa n) (XX n) (x i)) / ‖x i - XX n‖) - zz n / ‖x i - XX n‖) * ψ x ^ 2) volume -/ fun_prop
 have B (n)(m:n∈range 4):0≤(∫x,∑i,Q n i x)+2*(3*zz n^2/8/tt n):=by
  obtain ⟨a,t,z⟩:=ps F m
  --> a : 0 < aa n;  t : 0 < tt n;  z : 0 < zz n
  obtain ⟨f,r,o,H⟩:=loc a t z (XX n)
  --> f : Space → ℝ;  r : Rapid f;  o : ∫ (x : Space), f x ^ 2 ≤ 1
  --> H : ∀ (u : Space → ℝ), Test u → 0 ≤ (∫ (x : Space), tt n * ww (aa n) (XX n) x * gradSq u x / 2 + (ee (aa n) (tt n) (zz n) (XX n) x - zz n / ‖x - XX n‖) * u x ^ 2) + 3 * zz n ^ 2 / 8 / tt n * (∫ (x : Space), f x * u x) ^ 2
  have w:=(wt a (XX n)).tempered
  --> w : Tempered (ww (aa n) (XX n))
  have L (i):0≤(∫x,Q n i x)+3*zz n^2/8/tt n*rdm₁ ψ i f f:=by
   have l:=(((lifts_gradSq T i (w:=fun x=>tt n*ww (aa n) (XX n) x) (by fun_prop)).div_const 2).add ((Slice.one i).lifts_mean T.trial.rapid (v:=fun x=>ee (aa n) (tt n) (zz n) (XX n) x-zz n/‖x-XX n‖) (by unfold ee;fun_prop))).add (((Slice.one i).lifts_overlaps (f:=f) (g:=f) T.trial.rapid (by fun_prop) (by fun_prop)).const_mul (3*zz n^2/8/tt n))
   have:=Slice.Lifts.le .zero l (fun x=>by
    --> x : Config 9
    --> ⊢ 0 ≤ ((∫ (y : Space), tt n * ww (aa n) (XX n) y * gradSq (fun y => ψ ((Slice.one i).put x y)) y) / 2 + ∫ (y : Space), (ee (aa n) (tt n) (zz n) (XX n) y - zz n / ‖y - XX n‖) * (fun y => ψ ((Slice.one i).put x y)) y ^ 2) + 3 * zz n ^ 2 / 8 / tt n * ((∫ (y : Space), f y * (fun y => ψ ((Slice.one i).put x y)) y) * ∫ (y : Space), f y * (fun y => ψ ((Slice.one i).put x y)) y)
    have u:=(Slice.one i).test T x
    --> u : Test fun y => ψ ((Slice.one i).put x y)
    have key (u:Space→ℝ)(hu:Test u):=(H u hu).trans_eq (congrArg₂ (·+·) (integral_add (by unfold gradSq;fun_prop) (by unfold ee;fun_prop)) rfl)
    --> key : ∀ (u : Space → ℝ), Test u → 0 ≤ ((∫ (a : Space), tt n * ww (aa n) (XX n) a * gradSq u a / 2) + ∫ (a : Space), (ee (aa n) (tt n) (zz n) (XX n) a - zz n / ‖a - XX n‖) * u a ^ 2) + 3 * zz n ^ 2 / 8 / tt n * (∫ (x : Space), f x * u x) ^ 2
    have e:=key _ u
    --> e : 0 ≤ ((∫ (a : Space), tt n * ww (aa n) (XX n) a * gradSq (fun y => ψ ((Slice.one i).put x y)) a / 2) + ∫ (a : Space), (ee (aa n) (tt n) (zz n) (XX n) a - zz n / ‖a - XX n‖) * ψ ((Slice.one i).put x a) ^ 2) + 3 * zz n ^ 2 / 8 / tt n * (∫ (x_1 : Space), f x_1 * ψ ((Slice.one i).put x x_1)) ^ 2
    rw [integral_div] at e;/-> e : 0 ≤ ((∫ (a : Space), …) / 2 + …) + … -/ simpa only [sq] using e)
   --> this : 0 ≤ ((∫ (x : Config 9), tt n * ww (aa n) (XX n) (x i) * gradSqOf i ψ x) / 2 + ∫ (x : Config 9), (ee (aa n) (tt n) (zz n) (XX n) ((Slice.one i).get x) - zz n / ‖(Slice.one i).get x - XX n‖) * ψ x ^ 2) + 3 * zz n ^ 2 / 8 / tt n * (Slice.one i).rdm ψ f f
   unfold Q
   --> ⊢ 0 ≤ (∫ (x : Config 9), tt n * ww (aa n) (XX n) (x i) * gradSqOf i ψ x / 2 + (ee (aa n) (tt n) (zz n) (XX n) (x i) - zz n / ‖x i - XX n‖) * ψ x ^ 2) + …
   rw [integral_add (by unfold gradSqOf;fun_prop) (by unfold ee;fun_prop),integral_div]
   --> ⊢ 0 ≤ ((∫ (a : Config 9), tt n * ww (aa n) (XX n) (a i) * gradSqOf i ψ a) / 2 + ∫ (a : Config 9), (ee (aa n) (tt n) (zz n) (XX n) (a i) - zz n / ‖a i - XX n‖) * ψ a ^ 2) + …
   simpa using this
  have S (s):=spinRdm₁_le s h.2.2.1.1 T.trial.rapid r
  --> S : ∀ (s : ℕ), spinRdm₁ up ψ s f f ≤ (∫ (y : Space), f y ^ 2) * ∫ (x : Config 9), ψ x ^ 2
  simp only [N,mul_one,spinRdm₁] at S
  --> S : ∀ (s : ℕ), ∑ i with spin up i = s, rdm₁ ψ i f f ≤ ∫ (y : Space), f y ^ 2
  have P:=add_spins (up:=up) (F:=fun i=> -rdm₁ ψ i f f) (a:= -1) (b:= -1) (by simpa using (S 0).trans o) (by simpa using (S 1).trans o)
  --> P : -1 + -1 ≤ ∑ i, -rdm₁ ψ i f f
  have M:=sum_nonneg (s:=univ) fun i _=>L i
  --> M : 0 ≤ ∑ i, ((∫ (x : Config 9), Q n i x) + 3 * zz n ^ 2 / 8 / tt n * rdm₁ ψ i f f)
  rw [sum_add_distrib,←mul_sum] at M
  --> M : 0 ≤ (∑ x, ∫ (x_1 : Config 9), Q n x x_1) + 3 * zz n ^ 2 / 8 / tt n * ∑ i, rdm₁ ψ i f f
  rw [sum_neg_distrib] at P
  --> P : -1 + -1 ≤ -∑ x, rdm₁ ψ x f f
  rw [integral_finsetSum _ fun i _=>I n m i]
  --> ⊢ 0 ≤ (∑ i, ∫ (a : Config 9), Q n i a) + 2 * (3 * zz n ^ 2 / 8 / tt n)
  linear_combination M+(3*zz n^2/8/tt n)*P
 have I2 (n)(m:n∈range 4):=integrable_finsetSum univ fun i _=>I n m i
 --> I2 : ∀ n ∈ range 4, Integrable (fun a => ∑ i, Q n i a) volume
 have I3:=integrable_finsetSum _ I2
 --> I3 : Integrable (fun a => ∑ i ∈ range 4, ∑ i_1, Q i i_1 a) volume
 have M:=sum_nonneg B
 --> M : 0 ≤ ∑ i ∈ range 4, ((∫ (x : Config 9), ∑ i_1, Q i i_1 x) + 2 * (3 * zz i ^ 2 / 8 / tt i))
 rw [sum_add_distrib,←mul_sum,←integral_finsetSum _ I2] at M
 --> M : 0 ≤ (∫ (a : Config 9), ∑ i ∈ range 4, ∑ i_1, Q i i_1 a) + 2 * ∑ i ∈ range 4, 3 * zz i ^ 2 / 8 / tt i
 have ig (i):Integrable (gradSqOf i ψ):=by unfold gradSqOf;/-> ⊢ Integrable (fun x => ∑ k, pd (unitOf i k) ψ x ^ 2) volume -/ fun_prop
 have E:∫x,((∑n∈range 4,∑i,Q n i x)+(kk/2*∑i,gradSqOf i ψ x+(nr-9*mm-3.15-0.35*qq^2)*ψ x^2))≤(molecule 9 up nuclei).energy ψ:=by
  have W:=(regular_molecule 9 up nuclei).weight
  --> W : Weight (molecule 9 up nuclei).potential
  refine integral_mono_ae (I3.add (by fun_prop)) (by unfold kinetic;change Integrable fun x=>∑i,∑k,pd (unitOf i k) ψ x^2/(2*1)+_;fun_prop) ?_
  --> ⊢ (fun x => …) ≤ᵐ[volume] fun x => kinetic (molecule 9 up nuclei).mass ψ x + (molecule 9 up nuclei).potential x * ψ x ^ 2
  filter_upwards [ae_distinct] with x d
  --> x : Config 9;  d : ∀ (i j : Fin 9), i ≠ j → x i ≠ x j
  --> ⊢ ∑ n ∈ range 4, ∑ i, Q n i x + (kk / 2 * ∑ i, gradSqOf i ψ x + (nr - 9 * mm - 3.15 - 0.35 * qq ^ 2) * ψ x ^ 2) ≤ kinetic (molecule 9 up nuclei).mass ψ x + (molecule 9 up nuclei).potential x * ψ x ^ 2
  by_cases g:∀i,x i∈region
  --> g : ∀ (i : Fin 9), x i ∈ region
  · have P (i):∑n∈range 4,Q n i x+kk/2*gradSqOf i ψ x≤ gradSqOf i ψ x/2+(mm+qq*(0.7*ww 0.1 (XX 0) (x i))-∑n∈range 4,zz n/‖x i-XX n‖)*ψ x^2:=by
     obtain ⟨a,b⟩:=grid F _ (g i)
     --> a : ∑ n ∈ range 4, tt n * ww (aa n) (XX n) (x i) ≤ 1 - kk
     --> b : ∑ n ∈ range 4, ee (aa n) (tt n) (zz n) (XX n) (x i) - qq * (0.7 * ww 0.1 (XX 0) (x i)) ≤ mm
     have p:0≤ gradSqOf i ψ x:=by unfold gradSqOf;/-> ⊢ 0 ≤ ∑ k, pd (unitOf i k) ψ x ^ 2 -/ positivity
     simp only [Q,sum_range_succ,sum_range_zero] at a b ⊢
     --> a : 0 + tt 0 * ww (aa 0) (XX 0) (x i) + tt 1 * ww (aa 1) (XX 1) (x i) + tt 2 * ww (aa 2) (XX 2) (x i) + tt 3 * ww (aa 3) (XX 3) (x i) ≤ 1 - kk
     --> b : 0 + ee (aa 0) (tt 0) (zz 0) (XX 0) (x i) + ee (aa 1) (tt 1) (zz 1) (XX 1) (x i) + ee (aa 2) (tt 2) (zz 2) (XX 2) (x i) + ee (aa 3) (tt 3) (zz 3) (XX 3) (x i) - qq * (0.7 * ww 0.1 (XX 0) (x i)) ≤ mm
     --> ⊢ (long)
     linear_combination gradSqOf i ψ x/2*a+ψ x^2*b
    have P:=sum_le_sum (s:=univ) fun i _=>P i
    --> P : ∑ i, (∑ n ∈ range 4, Q n i x + kk / 2 * gradSqOf i ψ x) ≤ ∑ i, (gradSqOf i ψ x / 2 + …)
    have O:=(posKernel_gaussian (a:=0.1) (by norm_num)).onsager x (range 1) (fun _=>qq) (fun _=>XX 0)
    --> O : ∑ i, (∑ a ∈ range 1, qq * rexp (-0.1 * ‖x i - XX 0‖ ^ 2) - rexp (-0.1 * ‖x i - x i‖ ^ 2) / 2) - (∑ a ∈ range 1, ∑ b ∈ range 1, qq * rexp (-0.1 * ‖XX 0 - XX 0‖ ^ 2) * qq) / 2 ≤ ∑ i, ∑ j < i, rexp (-0.1 * ‖x i - x j‖ ^ 2)
    have R:0.7*∑i,∑j∈Iio i,exp (-0.1*‖x i-x j‖^2)≤∑i,∑j∈Iio i,1/‖x i-x j‖:=by
     simp only [mul_sum];refine sum_le_sum fun i _=>sum_le_sum fun j m=>?_
     --> i : Fin 9;  x✝ : i ∈ univ;  j : Fin 9;  m : j ∈ Iio i
     --> ⊢ 0.7 * rexp (-0.1 * ‖x i - x j‖ ^ 2) ≤ 1 / ‖x i - x j‖
     have p:=norm_sub_pos_iff.2 (d i j (mem_Iio.1 m).ne')
     --> p : 0 < ‖x i - x j‖
     generalize ‖x i-x j‖=r at p
     --> r : ℝ;  p : 0 < r  ⊢ 0.7 * rexp (-0.1 * r ^ 2) ≤ 1 / r
     rw [neg_mul,exp_neg,←div_eq_mul_inv,div_le_div_iff₀ (exp_pos _) p]
     --> ⊢ 0.7 * r ≤ 1 * rexp (0.1 * r ^ 2)
     linarith only [quadratic_le_exp_of_nonneg (x:=0.1*r^2) (by positivity),sq_nonneg (r^2-5),sq_nonneg (r-7/3)]
    simp only [sum_range_one,sub_self,norm_zero,zero_pow two_ne_zero,mul_zero,exp_zero] at O
    --> O : ∑ x_1, (qq * rexp (-0.1 * ‖x x_1 - XX 0‖ ^ 2) - 1 / 2) - qq * 1 * qq / 2 ≤ …
    rw [sum_comm,kinetic_eq]
    --> ⊢ ∑ y, ∑ x_1 ∈ range 4, Q x_1 y x + … ≤ ∑ i, gradSqOf i ψ x / (2 * (molecule 9 up nuclei).mass i) + …
    simp only [molecule,nre,coulomb]
    --> ⊢ … ≤ ∑ x_1, gradSqOf x_1 ψ x / (2 * 1) + (∑ i, (∑ j < i, 1 / ‖x i - x j‖ - (List.map (fun n => n.1 / ‖x i - n.2‖) nuclei).sum) + nr) * ψ x ^ 2
    simp only [nuc,sum_nucleiOf,ww,XX,sum_add_distrib,sum_sub_distrib,←sum_mul,←mul_sum,sum_const,card_univ,Fintype.card_fin,nsmul_eq_mul,mul_one,Nat.cast_ofNat] at P O ⊢
    --> P : ∑ x_1, ∑ n ∈ range 4, Q n x_1 x + kk / 2 * ∑ i, gradSqOf i ψ x ≤ ∑ x_1, gradSqOf x_1 ψ x / 2 + (9 * mm + qq * (0.7 * ∑ i, rexp (-0.1 * ‖x i - !₂[xx 0 0, xx 0 1, xx 0 2]‖ ^ 2)) - ∑ x_1, ∑ n ∈ range 4, zz n / ‖x x_1 - !₂[xx n 0, xx n 1, xx n 2]‖) * ψ x ^ 2
    --> O : qq * ∑ i, rexp (-0.1 * ‖x i - !₂[xx 0 0, xx 0 1, xx 0 2]‖ ^ 2) - 9 * (1 / 2) - qq * qq / 2 ≤ …
    --> ⊢ … ≤ ∑ x_1, gradSqOf x_1 ψ x / 2 + (∑ x_1, ∑ j < x_1, 1 / ‖x x_1 - x j‖ - ∑ x_1, ∑ x_2 ∈ range 4, zz x_2 / ‖x x_1 - !₂[xx x_2 0, xx x_2 1, xx x_2 2]‖ + nr) * ψ x ^ 2
    linear_combination P+ψ x^2*R+0.7*ψ x^2*O
  --> g : ¬∀ (i : Fin 9), x i ∈ region
  · have z (y:Config 9)(g:¬∀i,y i∈region):ψ y=0:=by_contra fun e=>g (h.2.2.1.2 y e)
    have D:fderiv ℝ ψ x=0:=by
     have cl:IsClosed {y:Config 9|∀i,∀k:Fin 3,|y i k|≤ ll k}:=by
      simp only [Set.setOf_forall];/-> ⊢ IsClosed (⋂ i, ⋂ i_1, {x | |(x i).ofLp i_1| ≤ ll ↑i_1}) -/ exact isClosed_iInter fun i=>isClosed_iInter fun k=>isClosed_le (by fun_prop) (by fun_prop)
     have su:tsupport ψ⊆_:=closure_minimal (fun y e i k=>((reg _).1 (h.2.2.1.2 y e i) k).le) cl
     --> su : tsupport ψ ⊆ fun y => ∀ (i : Fin 9) (k : Fin 3), |(y i).ofLp k| ≤ ll ↑k
     simp only [reg,not_forall,not_lt] at g
     --> g : ∃ x_1 x_2, ll ↑x_2 ≤ |(x x_1).ofLp x_2|
     obtain ⟨i,k,g⟩:=g
     --> i : Fin 9;  k : Fin 3;  g : ll ↑k ≤ |(x i).ofLp k|
     have p:=(F.2.1 k (by simp)).1
     --> p : 0 < ll ↑k
     have e:Set.EqOn (fun t:ℝ=>fderiv ℝ ψ (t•x)) (fun _=>0) (Set.Ioi 1):=fun t (a:1<t)=>fderiv_of_notMem_tsupport ℝ fun b=>by
      --> t : ℝ;  a : 1 < t;  b : t • x ∈ tsupport ψ  ⊢ False
      have c:|t*x i k|≤ ll k:=su b i k
      rw [abs_mul,abs_of_pos (one_pos.trans a)] at c;/-> c : t * |(x i).ofLp k| ≤ ll ↑k -/ nlinarith only [a,c,g,p]
     --> e : Set.EqOn (fun t => fderiv ℝ ψ (t • x)) (fun x => 0) (Set.Ioi 1)
     simpa using e.closure ((h.1.continuous_fderiv (by simp)).comp (by fun_prop)) continuous_const (x:=1) (by simp)
    simp [Q,gradSqOf,pd,kinetic,D,z x g]
 rw [integral_add I3 (by fun_prop),integral_add (by fun_prop) (by fun_prop),integral_const_mul,integral_const_mul,N,integral_finsetSum _ fun i _=>ig i] at E
 --> E : (∫ (a : Config 9), ∑ i ∈ range 4, ∑ i_1, Q i i_1 a) + ((kk / 2 * ∑ i, ∫ (a : Config 9), gradSqOf i ψ a) + … * 1) ≤ (molecule 9 up nuclei).energy ψ
 unfold c0;/-> ⊢ nr - 9 * mm - 2 * ∑ n ∈ range 4, 3 * zz n ^ 2 / 8 / tt n - 3.15 - 0.35 * qq ^ 2 + … ≤ (molecule 9 up nuclei).energy ψ -/ linarith
end
end

-- Module W
section
open QM Numerics Finset Real
def ix:Fin 9×Fin 3≃Fin 27:=finProdFinEquiv
noncomputable def TT:(Fin 27 → ℝ)≃L[ℝ]Config 9:=LinearEquiv.toContinuousLinearEquiv
 {toFun:=fun x i=>WithLp.toLp 2 fun k=>x (ix (i,k)),invFun:=fun x j=>x (ix.symm j).1 (ix.symm j).2,map_add':=fun _ _=>rfl,map_smul':=fun _ _=>rfl,left_inv:=fun x=>by simp,right_inv:=fun x=>by simp}
lemma TTa (x i k):TT x i k=x (ix (i,k)):=rfl
lemma TTi:∃c:ℝ,∀f:Config 9 → ℝ,∫x,c^2*f (TT x)=∫x,f x:=by
 haveI:(volume:Measure (Config 9)).IsAddHaarMeasure:=Measure.pi.isAddHaarMeasure _
 haveI:=TT.symm.isAddHaarMeasure_map volume
 --> this : (Measure.map (⇑TT.symm) volume).IsAddHaarMeasure
 obtain ⟨c,e⟩:∃c:NNReal,Measure.map TT.symm volume=c•(volume:Measure (Fin 27 → ℝ)):=⟨_,Measure.isAddLeftInvariant_eq_smul _ _⟩
 refine ⟨√c,fun f=>?_⟩
 --> f : Config 9 → ℝ  ⊢ ∫ (x : Fin 27 → ℝ), √↑c ^ 2 * f (TT x) = ∫ (x : Config 9), f x
 have:=integral_map_equiv (μ:=volume) TT.symm.toHomeomorph.toMeasurableEquiv fun x=>f (TT x)
 --> this : ∫ (y : Fin 27 → ℝ), f (TT y) ∂Measure.map (⇑TT.symm.toHomeomorph.toMeasurableEquiv) volume = ∫ (x : Config 9), f (TT (TT.symm.toHomeomorph.toMeasurableEquiv x))
 erw [e] at this
 --> this : ∫ (y : Fin 27 → ℝ), f (TT y) ∂c • volume = ∫ (x : Config 9), f (TT (TT.symm.toHomeomorph.toMeasurableEquiv x))
 simpa [integral_const_mul,NNReal.smul_def] using this
lemma jen {ι:Type}{e c:ι → ℝ}{K b S:ℝ}(h:Expanded e c 1 K)(p:∀m,0≤ e m)(q:0≤ b)(s:HasSum (fun m=>exp (-b*e m)*c m^2) S):exp (-b*K)≤ S:=by
 have u:=summable_of_sum_le (fun m=>mul_nonneg (p m) (sq_nonneg (c m))) h.energy
 --> u : Summable fun m => e m * c m ^ 2
 have v:=u.tsum_le_of_sum_le h.energy
 --> v : ∑' (i : ι), e i * c i ^ 2 ≤ K
 have:=hasSum_le (fun m=>by
  --> m : ι  ⊢ rexp (-b * K) * ((1 + b * K) * c m ^ 2 - b * (e m * c m ^ 2)) ≤ rexp (-b * e m) * c m ^ 2
  have a:=add_one_le_exp (b*K-b*e m)
  --> a : b * K - b * e m + 1 ≤ rexp (b * K - b * e m)
  rw [show -b*e m= -b*K+(b*K-b*e m) by ring,exp_add]
  --> ⊢ … ≤ rexp (-b * K) * rexp (b * K - b * e m) * c m ^ 2
  linear_combination exp (-b*K)*c m^2*a) (((h.norm.mul_left (1+b*K)).sub (u.hasSum.mul_left b)).mul_left (exp (-b*K))) s
 --> this : rexp (-b * K) * ((1 + b * K) * 1 - b * ∑' (b : ι), e b * c b ^ 2) ≤ S
 linear_combination this+exp (-b*K)*b*v
lemma theta {a:ℝ}(p:0≤ a)(q:a<1)(N:ℕ)(s:Finset ℕ):∑n∈s,a^(n*n)≤∑n∈range N,a^(n*n)+a^N/(1-a):=by
 have l (n:ℕ):a^(n*n)≤ a^n:=pow_le_pow_of_le_one p q.le (Nat.le_mul_self n)
 have g:=hasSum_geometric_of_lt_one p q
 --> g : HasSum (fun n => a ^ n) (1 - a)⁻¹
 have u:=g.summable.of_nonneg_of_le (fun n=>by positivity) l
 --> u : Summable fun b => a ^ (b * b)
 refine (u.sum_le_tsum s (by intros;positivity)).trans ?_
 --> ⊢ ∑' (i : ℕ), a ^ (i * i) ≤ ∑ n ∈ range N, a ^ (n * n) + a ^ N / (1 - a)
 rw [←u.sum_add_tsum_nat_add N]
 --> ⊢ ∑ i ∈ range N, a ^ (i * i) + ∑' (i : ℕ), a ^ ((i + N) * (i + N)) ≤ …
 exact add_le_add le_rfl (hasSum_le (fun n=>(l _).trans (by rw [pow_add,mul_comm])) ((summable_nat_add_iff N).2 u).hasSum (g.mul_left (a^N)))
set_option maxHeartbeats 2000000 in
lemma heat (F:A.Facts){up n}(ψ:Fin n → Config 9 → ℝ)(h:∀a,((molecule 9 up nuclei).confine region).IsState (ψ a))(o:∀a b,a≠b → ∫x,ψ a x*ψ b x=0):∑a,exp (-(kk/0.64)*∑i,∫x,gradSqOf i (ψ a) x)≤∏k∈range 27,th (k%3):=by
 obtain ⟨c,C⟩:=TTi
 --> c : ℝ;  C : ∀ (f : Config 9 → ℝ), ∫ (x : Fin 27 → ℝ), c ^ 2 * f (TT x) = ∫ (x : Config 9), f x
 let L:=fun k:Fin 27=>ll (k.val%3)
 have P (k:Fin 27):=F.2.1 (k.val%3) (by simp [Nat.mod_lt])
 --> P : ∀ (k : Fin 27), 0 < ll (↑k % 3) ∧ al (↑k % 3) < 1
 have l (k): -L k<L k:=neg_lt_self (P k).1
 let μ:=Measure.pi fun k=>volume.restrict (Set.Ico (-L k) (L k))
 have me:μ=volume.restrict (Set.univ.pi fun k=>Set.Ico (-L k) (L k)):=(Measure.restrict_pi_pi _ _).symm
 let f:=fun a x=>c*ψ a (TT x)
 have T (a):Test (f a):=⟨contDiff_const.mul ((h a).1.comp TT.contDiff),((h a).2.1.comp_homeomorph TT.toHomeomorph).mul_left⟩
 have M (a):MemLp (f a) 2 μ:=(T a).smooth.continuous.memLp_of_hasCompactSupport (T a).compact
 have O (a b):∫x,f a x*f b x ∂μ=if a=b then 1 else 0:=by
  rw [me,setIntegral_eq_integral_of_forall_compl_eq_zero]
  --> ⊢ ∫ (x : Fin 27 → ℝ), f a x * f b x ∂volume = if a = b then 1 else 0
  · trans ∫x,ψ a x*ψ b x
    --> ⊢ ∫ (x : Fin 27 → ℝ), f a x * f b x ∂volume = ∫ (x : Config 9), ψ a x * ψ b x
    · rw [←C];congr 1;ext x;simp only [f];/-> x : Fin 27 → ℝ  ⊢ c * ψ a (TT x) * (c * ψ b (TT x)) = c ^ 2 * (ψ a (TT x) * ψ b (TT x)) -/ ring
    --> ⊢ ∫ (x : Config 9), ψ a x * ψ b x = if a = b then 1 else 0
    split_ifs with e
    --> e : a = b  ⊢ ∫ (x : Config 9), ψ a x * ψ b x = 1
    · simp only [e,←sq];/-> ⊢ ∫ (x : Config 9), ψ b x ^ 2 = 1 -/ exact (h b).2.2.2
    --> e : ¬a = b  ⊢ ∫ (x : Config 9), ψ a x * ψ b x = 0
    · exact o a b e
  --> ⊢ ∀ x ∉ Set.univ.pi fun k => Set.Ico (-L k) (L k), f a x * f b x = 0
  · intro x g
    --> x : Fin 27 → ℝ;  g : x ∉ Set.univ.pi fun k => Set.Ico (-L k) (L k)
    suffices ψ a (TT x)=0 by simp [f,this]
    by_contra z;refine g fun k _=>?_
    --> z : ¬ψ a (TT x) = 0;  k : Fin 27;  x✝ : k ∈ Set.univ  ⊢ x k ∈ (fun k => Set.Ico (-L k) (L k)) k
    have:=(reg _).1 ((h a).2.2.1.2 _ z (ix.symm k).1) (ix.symm k).2
    --> this : |(TT x (ix.symm k).1).ofLp (ix.symm k).2| < ll ↑(ix.symm k).2
    rw [TTa,Prod.mk.eta,ix.apply_symm_apply,abs_lt] at this
    --> this : -ll ↑(ix.symm k).2 < x k ∧ x k < ll ↑(ix.symm k).2
    exact ⟨this.1.le,this.2⟩
 have pe:=fun k=>parseval_cosineMode (l k)
 --> pe : ∀ (k : Fin 27), Parseval (volume.restrict (Set.Ico (-L k) (L k))) (cosineMode (-L k) (L k))
 have PP:=Modes.parseval_pi pe
 --> PP : Parseval (Measure.pi fun k => volume.restrict (Set.Ico (-L k) (L k))) fun m x => ∏ k, cosineMode (-L k) (L k) (m k) (x k)
 let e:=fun (m:Fin 27 → ℕ)(x:Fin 27 → ℝ)=>∏k,cosineMode (-L k) (L k) (m k) (x k)
 let E:=fun m:Fin 27 → ℕ=>∑k,(m k*π/(L k- -L k))^2
 have X (a):Expanded E (fun m=>∫x,e m x*f a x ∂μ) 1 (∑i,∫x,gradSqOf i (ψ a) x):=by
  have t:=T a
  --> t : Test (f a)
  have t':Test (ψ a):=⟨(h a).1,(h a).2.1⟩
  have n1:∫x,f a x^2 ∂μ=1:=by simpa [sq] using O a a
  refine ⟨n1 ▸ PP.hasSum _ (M a),fun s=>?_⟩
  --> s : Finset (Fin 27 → ℕ)
  --> ⊢ ∑ m ∈ s, E m * (∫ (x : Fin 27 → ℝ), e m x * f a x ∂μ) ^ 2 ≤ ∑ i, ∫ (x : Config 9), gradSqOf i (ψ a) x
  have K:∑i,∫x,gradSqOf i (ψ a) x=∑k,∫x,pd (Pi.single k 1) (f a) x^2:=by
   rw [←ix.sum_comp,Fintype.sum_prod_type];refine sum_congr rfl fun i _=>?_
   --> i : Fin 9;  x✝ : i ∈ univ
   --> ⊢ ∫ (x : Config 9), gradSqOf i (ψ a) x = ∑ y, ∫ (x : Fin 27 → ℝ), pd (Pi.single (ix (i, y)) 1) (f a) x ^ 2
   unfold gradSqOf;rw [integral_finsetSum _ (by intros;fun_prop)];refine sum_congr rfl fun k _=>?_
   --> k : Fin 3;  x✝ : k ∈ univ
   --> ⊢ ∫ (a_1 : Config 9), pd (unitOf i k) (ψ a) a_1 ^ 2 = ∫ (x : Fin 27 → ℝ), pd (Pi.single (ix (i, k)) 1) (f a) x ^ 2
   rw [←C];congr 1;ext x
   --> x : Fin 27 → ℝ  ⊢ c ^ 2 * pd (unitOf i k) (ψ a) (TT x) ^ 2 = pd (Pi.single (ix (i, k)) 1) (f a) x ^ 2
   have u:TT (Pi.single (ix (i,k)) 1)=unitOf i k:=by
    ext j m;rw [TTa];/-> j : Fin 9;  m : Fin 3  ⊢ Pi.single (ix (i, k)) 1 (ix (j, m)) = (unitOf i k j).ofLp m -/ by_cases z:j=i <;> simp [unitOf,unit,Pi.single_apply,z]
   have d:fderiv ℝ (f a) x=_:=(((t'.smooth.differentiable (by simp) _).hasFDerivAt.comp x TT.hasFDerivAt).const_mul c).fderiv
   --> d : fderiv ℝ (f a) x = c • fderiv ℝ (ψ a) (TT x) ∘SL ↑TT
   simp [pd,d,u,mul_pow]
  rw [K];simp only [E,sum_mul];rw [sum_comm];refine sum_le_sum fun k _=>?_
  --> k : Fin 27;  x✝ : k ∈ univ
  --> ⊢ ∑ x ∈ s, (↑(x k) * π / (L k - -L k)) ^ 2 * (∫ (x_1 : Fin 27 → ℝ), e x x_1 * f a x_1 ∂μ) ^ 2 ≤ ∫ (x : Fin 27 → ℝ), pd (Pi.single k 1) (f a) x ^ 2
  have I:Integrable fun x=>pd (Pi.single k 1) (f a) x^2:=by fun_prop
  have le:μ≤ volume:=me ▸ Measure.restrict_le_self
  refine le_trans (Modes.energy_pi pe (M a) (I.mono_measure le) (ε:=fun m=>(m*π/(L k- -L k))^2) (fun _=>sq_nonneg _) k (fun x s=>?_) s) (integral_mono_measure le (.of_forall fun _=>sq_nonneg _) I)
  --> x : Fin (26 + 1) → ℝ;  s : Finset ℕ
  --> ⊢ ∑ m ∈ s, (↑m * π / (L k - -L k)) ^ 2 * (∫ (t : ℝ) in Set.Ico (-L k) (L k), cosineMode (-L k) (L k) m t * f a (Function.update x k t) ∂volume) ^ 2 ≤ ∫ (t : ℝ) in Set.Ico (-L k) (L k), pd (Pi.single k 1) (f a) (Function.update x k t) ^ 2 ∂volume
  have d (r):deriv (fun r=>f a (Function.update x k r)) r=pd (Pi.single k 1) (f a) (Function.update x k r):=((t.smooth.differentiable (by simp) _).hasFDerivAt.comp_hasDerivAt r (hasDerivAt_update x k r)).deriv
  simp only [←d]
  --> ⊢ … ≤ ∫ (t : ℝ) in Set.Ico (-L k) (L k), deriv (fun r => f a (Function.update x k r)) t ^ 2 ∂volume
  exact (expands_cosine_interval (l k) ((t.smooth.of_le (by simp)).comp (contDiff_update 1 x k))).energy s
 have B (m):∑a,(∫x,e m x*f a x ∂μ)^2≤1:=by
  have n1:∫x,e m x^2 ∂μ=1:=by
   simp only [e,sq,←prod_mul_distrib]
   --> ⊢ ∫ (x : Fin 27 → ℝ), ∏ x_1, cosineMode (-L x_1) (L x_1) (m x_1) (x x_1) * cosineMode (-L x_1) (L x_1) (m x_1) (x x_1) ∂μ = 1
   rw [integral_fintype_prod_eq_prod (fun k x=>cosineMode (-L k) (L k) (m k) x*cosineMode (-L k) (L k) (m k) x)]
   --> ⊢ ∏ i, ∫ (x : ℝ) in Set.Ico (-L i) (L i), cosineMode (-L i) (L i) (m i) x * cosineMode (-L i) (L i) (m i) x = 1
   simp [integral_cosineMode_mul (l _)]
  have:=bessel_of_gram_le (f:=e m) univ (fun a _=>M a) (fun c=>by simp [O,sq]) (PP.memLp m)
  --> this : ∑ i, (∫ (x : Fin 27 → ℝ), f i x * e m x ∂μ) ^ 2 ≤ ∫ (x : Fin 27 → ℝ), e m x ^ 2 ∂μ
  simpa only [n1,mul_comm] using this
 have Z (s:Finset (Fin 27 → ℕ)):∑m∈s,exp (-(kk/0.64)*E m)≤∏k∈range 27,th (k%3):=by
  have z (m):exp (-(kk/0.64)*E m)=∏k:Fin 27,al (k.val%3)^(m k*m k):=by
   simp only [E,mul_sum,exp_sum,al,←exp_nat_mul,L];refine prod_congr rfl fun k _=>congrArg _ ?_;push_cast;/-> k : Fin 27;  x✝ : k ∈ univ  ⊢ -(kk / 0.64) * (↑(m k) * π / (ll (↑k % 3) - -ll (↑k % 3))) ^ 2 = ↑(m k) * ↑(m k) * (-(kk / 0.64) * (π / (ll (↑k % 3) + ll (↑k % 3))) ^ 2) -/ ring
  refine (sum_le_sum_of_subset_of_nonneg (t:=Fintype.piFinset fun k=>s.image (· k)) (fun m g=>Fintype.mem_piFinset.2 fun k=>mem_image_of_mem _ g) (by intros;positivity)).trans ?_
  --> ⊢ ∑ i ∈ Fintype.piFinset fun k => image (fun x => x k) s, rexp (-(kk / 0.64) * E i) ≤ ∏ k ∈ range 27, th (k % 3)
  simp only [z];rw [←prod_univ_sum _ (fun (k:Fin 27) (n:ℕ)=>al (k.val%3)^(n*n)),Finset.prod_range]
  --> ⊢ ∏ i, ∑ j ∈ image (fun x => x i) s, al (↑i % 3) ^ (j * j) ≤ ∏ i, th (↑i % 3)
  exact prod_le_prod (by intros;unfold al;positivity) fun k _=>theta (exp_pos _).le (P k).2 9000 _
 have S:=summable_of_sum_le (fun m=>(exp_pos _).le) Z
 --> S : Summable fun m => rexp (-(kk / 0.64) * E m)
 have U (a):Summable fun m=>exp (-(kk/0.64)*E m)*(∫x,e m x*f a x ∂μ)^2:=S.of_nonneg_of_le (by intros;positivity) fun m=>mul_le_of_le_one_right (exp_pos _).le ((single_le_sum (f:=fun a=>(∫x,e m x*f a x ∂μ)^2) (fun _ _=>sq_nonneg _) (mem_univ a)).trans (B m))
 have:=F.1.2.1
 --> this : 0 < kk
 refine (sum_le_sum fun a _=>jen (X a) (by intros;unfold E;positivity) (by positivity) (U a).hasSum).trans (le_trans (hasSum_le (fun m=>?_) (hasSum_sum fun a _=>(U a).hasSum) S.hasSum) (S.tsum_le_of_sum_le Z))
 --> m : Fin 27 → ℕ
 --> ⊢ ∑ i, rexp (-(kk / 0.64) * E m) * (∫ (x : Fin 27 → ℝ), e m x * f i x ∂μ) ^ 2 ≤ rexp (-(kk / 0.64) * E m)
 rw [←mul_sum];/-> ⊢ rexp (-(kk / 0.64) * E m) * ∑ i, (∫ (x : Fin 27 → ℝ), e m x * f i x ∂μ) ^ 2 ≤ rexp (-(kk / 0.64) * E m) -/ exact mul_le_of_le_one_right (exp_pos _).le (B m)
end

-- Module Main
theorem Facts.A (h : _root_.Facts) : A.Facts :=
  ⟨h.1, h.2.1, h.2.2.1, h.2.2.2.1, h.2.2.2.2.1, h.2.2.2.2.2.1, h.2.2.2.2.2.2.1, trivial⟩
section
open QM Numerics Finset Real
theorem main : Facts → Claim (-78.14) ∧ ¬Claim (-20.507) := by
 intro h
 --> h : Facts
 have F:=h.A
 --> F : A.Facts
 let S:=fun up=>(molecule 9 up nuclei).confine region
 let Z:=fun up=>{Z | ∃ (n:ℕ)(ψ:Fin n→ Config 9→ℝ),(∀a,(S up).IsState (ψ a))∧(∀a b,a≠b→∫x,ψ a x*ψ b x=0)∧Z=∑a,exp (-(S up).energy (ψ a)/0.32)}
 have B (u)(m:u∈range 10):∀z∈Z u,z≤exp (-c0/0.32)*∏k∈range 27,th (k%3):=by
  rintro _ ⟨n,ψ,s,o,rfl⟩
  --> n : ℕ;  ψ : Fin n → Config 9 → ℝ;  s : ∀ (a : Fin n), (S u).IsState (ψ a)
  --> o : ∀ (a b : Fin n), a ≠ b → ∫ (x : Config 9), ψ a x * ψ b x = 0
  --> ⊢ ∑ a, rexp (-(S u).energy (ψ a) / 0.32) ≤ rexp (-c0 / 0.32) * ∏ k ∈ range 27, th (k % 3)
  refine le_trans ?_ (mul_le_mul_of_nonneg_left (heat F ψ s o) (exp_pos _).le)
  --> ⊢ … ≤ rexp (-c0 / 0.32) * ∑ a, rexp (-(kk / 0.64) * ∑ i, ∫ (x : Config 9), gradSqOf i (ψ a) x)
  rw [mul_sum];refine sum_le_sum fun a _=>?_
  --> a : Fin n;  x✝ : a ∈ univ  ⊢ rexp (-(S u).energy (ψ a) / 0.32) ≤ rexp (-c0 / 0.32) * …
  have:_≤(S u).energy (ψ a):=low F (mem_range_succ_iff.1 m) (s a)
  --> this : c0 + kk / 2 * ∑ i, ∫ (x : Config 9), gradSqOf i (ψ a) x ≤ (S u).energy (ψ a)
  rw [←exp_add,exp_le_exp];/-> ⊢ -(S u).energy (ψ a) / 0.32 ≤ -c0 / 0.32 + -(kk / 0.64) * ∑ i, ∫ (x : Config 9), gradSqOf i (ψ a) x -/ linear_combination (25/8)*this
 have z (u):0∈Z u:=⟨0,0,by simp,by simp,by simp⟩
 have hi:=sum_le_sum fun u m=>csSup_le ⟨0,z u⟩ (B u m)
 --> hi : ∑ i ∈ range 10, sSup (Z i) ≤ ∑ i ∈ range 10, rexp (-c0 / 0.32) * ∏ k ∈ range 27, th (k % 3)
 rw [sum_const,card_range,nsmul_eq_mul] at hi
 --> hi : ∑ i ∈ range 10, sSup (Z i) ≤ ↑10 * (rexp (-c0 / 0.32) * ∏ k ∈ range 27, th (k % 3))
 obtain ⟨ψ,a,n,e⟩:=upper F
 --> ψ : Config 9 → ℝ;  a : Admits ((molecule 9 5 nuclei).confine region).Allowed ψ
 --> n : ∫ (x : Config 9), ψ x ^ 2 = 1;  e : form (molecule 9 5 nuclei) ψ ψ < -20.507
 have R:Regular (S 5):=(regular_molecule 9 5 nuclei).restrict a (by linarith) (by
  --> ⊢ ∀ (t : ℝ) (f g : Config 9 → ℝ), Test f → Test g → (∀ (x : Fin 9 → Space), f x ≠ 0 → ∀ (i : Fin 9), x i ∈ region) → (∀ (x : Fin 9 → Space), g x ≠ 0 → ∀ (i : Fin 9), x i ∈ region) → ∀ (x : Fin 9 → Space), (fun x => t * f x + g x) x ≠ 0 → ∀ (i : Fin 9), x i ∈ region
  intro t f g _ _ p q x v
  --> t : ℝ;  f g : Config 9 → ℝ;  a✝¹ : Test f;  a✝ : Test g
  --> p : ∀ (x : Fin 9 → Space), f x ≠ 0 → ∀ (i : Fin 9), x i ∈ region
  --> q : ∀ (x : Fin 9 → Space), g x ≠ 0 → ∀ (i : Fin 9), x i ∈ region;  x : Fin 9 → Space
  --> v : (fun x => t * f x + g x) x ≠ 0
  by_cases w:f x=0
  --> w : f x = 0
  · exact q x (by simpa [w] using v)
  --> w : ¬f x = 0
  · exact p x w)
 have g:=(R.groundEnergy_lt (E:= -20.507) a (by rw [n,mul_one,←form_self];exact e)).not_ge
 --> g : ¬-20.507 ≤ (S 5).groundEnergy
 rw [R.le_groundEnergy_iff_states] at g;push Not at g
 --> g : ∃ ψ, (S 5).IsState ψ ∧ (S 5).energy ψ < -20.507
 obtain ⟨φ,s,e⟩:=g
 --> φ : (Fin 9 → Space) → ℝ;  s : (S 5).IsState φ;  e : (S 5).energy φ < -20.507
 have lo:exp (-(S 5).energy φ/0.32)≤∑u∈range 10,sSup (Z u):=
  le_trans (le_csSup ⟨_,B 5 (by simp)⟩ ⟨1,fun _=>φ,fun _=>s,fun a b c=>(c (Subsingleton.elim a b)).elim,by simp⟩) (single_le_sum (f:=fun u=>sSup (Z u)) (fun u m=>le_csSup ⟨_,B u m⟩ (z u)) (show 5∈range 10 by simp))
 have l:=log_le_log (exp_pos _) lo
 --> l : log (rexp (-(S 5).energy φ / 0.32)) ≤ log (∑ u ∈ range 10, sSup (Z u))
 have u:=log_le_log ((exp_pos _).trans_le lo) hi
 --> u : log (∑ u ∈ range 10, sSup (Z u)) ≤ log (↑10 * (rexp (-c0 / 0.32) * ∏ k ∈ range 27, th (k % 3)))
 rw [log_exp] at l
 --> l : -(S 5).energy φ / 0.32 ≤ log (∑ u ∈ range 10, sSup (Z u))
 rw [Nat.cast_ofNat] at u
 --> u : log (∑ u ∈ range 10, sSup (Z u)) ≤ log (10 * (rexp (-c0 / 0.32) * ∏ k ∈ range 27, th (k % 3)))
 have q:quantity= -0.32*log (∑u∈range 10,sSup (Z u)):=rfl
 simp only [Claim,q,not_le]
 --> ⊢ -78.14 ≤ -0.32 * log (∑ u ∈ range 10, sSup (Z u)) ∧ -0.32 * log (∑ u ∈ range 10, sSup (Z u)) < -20.507
 exact ⟨by linarith [F.2.2.2.2.2.1],by linear_combination 0.32*l+e⟩
end
```
